# The maximum energy of BeHeH⁺ along a dilation: bounds proved in Lean

## Problem

I want rigorous lower and upper bounds on the maximum of E(t) over 0.83 ≤ t ≤ 1.2, in hartree, where E(t) is the ground-state energy of BeHeH⁺ (6 electrons). The nuclei are at t times the positions that the Lean file below lists in bohr. The Hamiltonian is the nonrelativistic Coulomb one, with point nuclei clamped at each geometry, and the energy includes their repulsion.

## Result

The exact value is between -17.98492 and -17.81507. The bounds differ by 0.94% of the size of the lower one.

## The claim in Lean 4

```lean
import Mathlib

open MeasureTheory

abbrev Space := EuclideanSpace ℝ (Fin 3)

/-- `N` quantum particles: their masses, their potential energy, and a condition on their wave function. -/
structure Particles (N : ℕ) where
  mass : Fin N → ℝ
  potential : (Fin N → Space) → ℝ
  Allowed : ((Fin N → Space) → ℝ) → Prop

def Particles.IsState {N : ℕ} (S : Particles N) (ψ : (Fin N → Space) → ℝ) : Prop :=
  ContDiff ℝ (⊤ : ℕ∞) ψ ∧ HasCompactSupport ψ ∧ S.Allowed ψ ∧ ∫ x, ψ x ^ 2 = 1

noncomputable def kinetic {N : ℕ} (mass : Fin N → ℝ) (ψ : (Fin N → Space) → ℝ)
    (x : Fin N → Space) : ℝ :=
  ∑ i, ∑ k, fderiv ℝ ψ x (Pi.single i (EuclideanSpace.single k 1)) ^ 2 / (2 * mass i)

noncomputable def Particles.energy {N : ℕ} (S : Particles N) (ψ : (Fin N → Space) → ℝ) : ℝ :=
  ∫ x, (kinetic S.mass ψ x + S.potential x * ψ x ^ 2)

noncomputable def Particles.groundEnergy {N : ℕ} (S : Particles N) : ℝ :=
  sInf (S.energy '' {ψ | S.IsState ψ})

/-- The Pauli principle for electrons, of which the first `up` have spin up and the rest spin down. -/
def Pauli {N : ℕ} (up : ℕ) (ψ : (Fin N → Space) → ℝ) : Prop :=
  ∀ i j : Fin N, i ≠ j → (i.val < up ↔ j.val < up) → ∀ x, ψ (x ∘ Equiv.swap i j) = -ψ x

/-- The Coulomb energy of electrons at `x`, among nuclei given as (charge, position). -/
noncomputable def coulomb {N : ℕ} (nuclei : List (ℝ × Space)) (x : Fin N → Space) : ℝ :=
  ∑ i, ((∑ j ∈ Finset.Iio i, 1 / ‖x i - x j‖) - (nuclei.map fun n => n.1 / ‖x i - n.2‖).sum)

/-- The Coulomb repulsion of the nuclei, with each pair counted once. -/
noncomputable def nuclearRepulsion : List (ℝ × Space) → ℝ
  | [] => 0
  | n :: rest => (rest.map fun m => n.1 * m.1 / ‖n.2 - m.2‖).sum + nuclearRepulsion rest

/-- `N` electrons, `up` of them with spin up, among fixed nuclei. -/
noncomputable def molecule (N up : ℕ) (nuclei : List (ℝ × Space)) : Particles N where
  mass _ := 1
  potential x := coulomb nuclei x + nuclearRepulsion nuclei
  Allowed := Pauli up

/-- The same particles, with a further condition on their wave function. -/
def Particles.restrict {N : ℕ} (S : Particles N) (P : ((Fin N → Space) → ℝ) → Prop) : Particles N :=
  { S with Allowed := fun ψ => S.Allowed ψ ∧ P ψ }

/-- The same particles, with `V` added to their potential energy. -/
def Particles.perturb {N : ℕ} (S : Particles N) (V : (Fin N → Space) → ℝ) : Particles N :=
  { S with potential := fun x => S.potential x + V x }

/-- The energy levels, by the min-max principle. They are counted from 0, with multiplicity. -/
noncomputable def Particles.level {N : ℕ} (S : Particles N) (k : ℕ) : ℝ :=
  sInf {E | ∃ ψ : Fin (k + 1) → (Fin N → Space) → ℝ, ∀ c : Fin (k + 1) → ℝ, ∑ a, c a ^ 2 = 1 →
    S.IsState (∑ a, c a • ψ a) ∧ S.energy (∑ a, c a • ψ a) ≤ E}

noncomputable def mean {N : ℕ} (f ψ : (Fin N → Space) → ℝ) : ℝ :=
  ∫ x, f x * ψ x ^ 2

/-- The value of `A` in the ground state, or its least value if there are several: the lower limit of
`A ψ` as the energy of `ψ` tends to the lowest. -/
noncomputable def Particles.groundValue {N : ℕ} (S : Particles N) (A : ((Fin N → Space) → ℝ) → ℝ) : ℝ :=
  sSup {a | ∃ ε > 0, ∀ ψ, S.IsState ψ → S.energy ψ ≤ S.groundEnergy + ε → a ≤ A ψ}

/-- The nuclei, with their positions multiplied by `t`. -/
noncomputable def dilated (t : ℝ) (nuclei : List (ℝ × Space)) : List (ℝ × Space) :=
  nuclei.map fun n => (n.1, t • n.2)

noncomputable def nuclei : List (ℝ × Space) :=
  [(4, !₂[-0.492, 0.048, 0]), (1, !₂[-2.955, -0.105, 0]), (2, !₂[2.462, -0.044, 0])]

noncomputable def curve (t : ℝ) : ℝ :=
  (molecule 6 3 (dilated t nuclei)).groundEnergy

noncomputable def quantity : ℝ :=
  sSup (curve '' Set.Icc 0.83 1.2)

def Claim (bound : ℝ) : Prop :=
  bound ≤ quantity
```

## Numerical facts

These assertions were checked in ball arithmetic. The proof assumes them, as the proposition `Facts` about exact real numbers, with their definitions in the namespace `Numerics`. A body of `...` stands for an array in the certificate.

```python
# Left out here: 91 repetitive lines, which define qm_gauss_derivative, qm_gauss_coefficient, qm_boys_down, qm_hermite_coulomb, qm_expansion, qm_product, qm_overlap, qm_slopes, qm_triple, qm_cell, qm_below_gaussian, qm_below_shell and more.

def aer(i0: Nat) -> Real: ...
def gx(i0: Nat) -> Real: ...
def gy(i0: Nat) -> Real: ...
def gz(i0: Nat) -> Real: ...
def d2(x: Real, y: Real, z: Real, u: Real, v: Real, w: Real) -> Real:
    return (x-u)**2+(y-v)**2+(z-w)**2
def mid(a: Real, x: Real, b: Real, y: Real) -> Real:
    return (a*x+b*y)/(a+b) if 0 < a+b else x
def red(a: Real, b: Real) -> Real:
    return a*b/(a+b) if 0 < a+b else 0
def dl(i: Nat, j: Nat) -> Real:
    return real(1) if i == j else real(0)
def vol(p: Real) -> Real:
    return sqrt(pi/p)**3
def ovf(a: Real, b: Real, r: Real) -> Real:
    return exp(-red(a,b)*r)*vol(a+b)
def kif(a: Real, b: Real, r: Real) -> Real:
    m = red(a,b)
    return exp(-m*r)*vol(a+b)*(m*(3-2*m*r))
def ttf(a: Real, b: Real, r: Real) -> Real:
    return ovf(a,b,r)*(red(a,b)**2*(15-20*red(a,b)*r+4*(red(a,b)*r)**2))
def aex(c: Nat) -> Real:
    return max(aer(c),0.001)
def al(i: Nat) -> Real:
    return aex(cl(i))
def dij(i: Nat, j: Nat) -> Real:
    return d2(gx(i),gy(i),gz(i),gx(j),gy(j),gz(j))
def kk(i: Nat, j: Nat) -> Real:
    return exp(-red(al(i),al(j))*dij(i,j))
def px(i: Nat, j: Nat) -> Real:
    return mid(al(i),gx(i),al(j),gx(j))
def py(i: Nat, j: Nat) -> Real:
    return mid(al(i),gy(i),al(j),gy(j))
def pz(i: Nat, j: Nat) -> Real:
    return mid(al(i),gz(i),al(j),gz(j))
@table(128,128)
def tri(i: Nat, j: Nat) -> Nat:
    return max(i,j)*(max(i,j)+1)//2+min(i,j)
assert all(ti(tri(i,j))==max(i,j) and tj(tri(i,j))==min(i,j) for i in range(128) for j in range(128))
def nZ(a: Nat) -> Real:
    return real(4) if a==0 else real(1) if a==1 else real(2)
def nX(a: Nat) -> Real:
    return -0.492 if a==0 else -2.955 if a==1 else 2.462
def nY(a: Nat) -> Real:
    return 0.048 if a==0 else -0.105 if a==1 else -0.044
def nrep(t: Real) -> Real:
    return sum(nZ(a)*nZ(b)/sqrt(d2(t*nX(b),t*nY(b),0,t*nX(a),t*nY(a),0)) for a in range(3) for b in range(a))

def nB() -> Nat: ...
def nV() -> Nat: ...
def nC() -> Nat: ...
def nv(i0: Nat) -> Nat: ...
def mi(i0: Nat) -> Nat: ...
def ver(i0: Nat) -> Real: ...
def vc(i0: Nat, i1: Nat) -> Real: ...
def sx(i0: Nat) -> Real: ...
def sy(i0: Nat) -> Real: ...
def th(i0: Nat) -> Real: ...
def ou(i0: Nat, i1: Nat, i2: Nat) -> Real: ...
def oy(i0: Nat, i1: Nat) -> Real: ...
def om(i0: Nat, i1: Nat) -> Real: ...
def oz(i0: Nat, i1: Nat) -> Real: ...
def pC(i0: Nat, i1: Nat) -> Real: ...
def mass() -> Real: ...
def ve(u: Nat) -> Real:
    return abs(0.01 if u==32 else ver(u))
def vi(a: Nat, u: Nat) -> Nat:
    return 32 if a==3 else u
def vx(a: Nat, u: Nat) -> Real:
    return sx(u) if a==3 else 0.83*nX(a)
def vy(a: Nat, u: Nat) -> Real:
    return sy(u) if a==3 else 0.83*nY(a)
@table(5,5,33,33)
def wk(a: Nat, b: Nat, u: Nat, v: Nat) -> Real:
    return vc(a,u)*vc(b,v)*exp(-red(ve(vi(a,u)),ve(vi(b,v)))*d2(vx(a,u),vy(a,u),0,vx(b,v),vy(b,v),0))
@table(5,5,33,33)
def wx(a: Nat, b: Nat, u: Nat, v: Nat) -> Real:
    return mid(ve(vi(a,u)),vx(a,u),ve(vi(b,v)),vx(b,v))
@table(5,5,33,33)
def wy(a: Nat, b: Nat, u: Nat, v: Nat) -> Real:
    return mid(ve(vi(a,u)),vy(a,u),ve(vi(b,v)),vy(b,v))
@table(nC(),nC(),33,33)
def wr(c: Nat, d: Nat, u: Nat, v: Nat) -> Real:
    return -red(aex(c)+aex(d),ve(u)+ve(v))
@table(nC(),nC(),33,33)
def wv(c: Nat, d: Nat, u: Nat, v: Nat) -> Real:
    return vol(aex(c)+aex(d)+(ve(u)+ve(v)))
def vF(a: Nat, b: Nat, c: Nat, d: Nat, x: Real, y: Real, z: Real) -> Real:
    def f(u: Nat, v: Nat) -> Real:
        s = x-wx(a,b,u,v)
        t = y-wy(a,b,u,v)
        return wk(a,b,u,v)*(exp(wr(c,d,vi(a,u),vi(b,v))*(s*s+t*t+z))*wv(c,d,vi(a,u),vi(b,v)))
    return sum(2*sum(f(u,v) for v in range(u))+f(u,u) for u in range(nv(a))) if a==b else sum(f(u,v) for u in range(nv(a)) for v in range(nv(b)))
def vv0(a: Nat, b: Nat, i: Nat, j: Nat) -> Real:
    return kk(i,j)*vF(a,b,cl(i),cl(j),px(i,j),py(i,j),pz(i,j)**2)
def need(a: Nat, b: Nat, i: Nat, j: Nat) -> Nat:
    return 1 if b<=a and i<nB() and j<=i+1 and i<=mi(i) else 0
@table(nB()+119,nB()+119,5,5)
def vv1(i: Nat, j: Nat, a: Nat, b: Nat) -> Real:
    return vv0(a,b,i,j) if need(a,b,i,j)==1 else 0
def vv2(a: Nat, b: Nat, i: Nat, j: Nat) -> Real:
    return vv1(i,j,a,b) if need(a,b,i,j)==1 else vv1(mi(i),mi(j),a,b) if i<nB() and j<nB() and need(a,b,mi(i),mi(j))==1 else vv0(a,b,i,j)
@table(5,nB()+119,33)
def tk(a: Nat, j: Nat, u: Nat) -> Real:
    return vc(a,u)*exp(-red(ve(vi(a,u)),al(j))*d2(vx(a,u),vy(a,u),0,gx(j),gy(j),gz(j)))
@table(5,nB()+119,33)
def tx(a: Nat, j: Nat, u: Nat) -> Real:
    return mid(ve(vi(a,u)),vx(a,u),al(j),gx(j))
@table(5,nB()+119,33)
def ty(a: Nat, j: Nat, u: Nat) -> Real:
    return mid(ve(vi(a,u)),vy(a,u),al(j),gy(j))
@table(5,nB()+119,33)
def tz(a: Nat, j: Nat, u: Nat) -> Real:
    return mid(ve(vi(a,u)),0,al(j),gz(j))
@table(5,nB()+119,nB()+119)
def tv(a: Nat, i: Nat, j: Nat) -> Real:
    return sum(tk(a,j,u)*kif(al(i),ve(vi(a,u))+al(j),d2(gx(i),gy(i),gz(i),tx(a,j,u),ty(a,j,u),tz(a,j,u))) for u in range(nv(a)))
def gr(a: Nat, b: Nat, i: Nat, j: Nat) -> Real:
    return th(a)*th(b)*ttf(al(i),al(j),dij(i,j))+th(a)*tv(b,i,j)+th(b)*tv(a,j,i)+vv2(a,b,max(i,j),min(i,j))
def oof(a: Nat) -> Nat:
    return nB() if a==4 else 0
def oln(a: Nat) -> Nat:
    return 119 if a==4 else nB()
def oms(p: Nat, q: Nat) -> Real:
    return om(max(p,q),min(p,q))
@table(nV(),64)
def omy(k: Nat, p: Nat) -> Real:
    return sum(oy(k,q)*oms(q,p) for q in range(64))
@table(5,nV(),nB())
def ow(a: Nat, k: Nat, i: Nat) -> Real:
    return (-sum(omy(k,p)*pC(p,i) for p in range(64)) if i<119 else 0) if a==4 else ou(a,k,i)
@table(5,5,nB(),nB())
def oK(a: Nat, b: Nat, i: Nat, j: Nat) -> Real:
    return ((2-dl(a,b))/mass()*gr(a,b,oof(a)+i,oof(b)+j)+(gr(4,a,i,j) if a==b and a<4 else 0)) if b<=a and i<oln(a) and j<oln(b) else 0
@table(5,nB(),nV())
def oH(a: Nat, i: Nat, l: Nat) -> Real:
    return sum(oK(a,b,i,j)*ow(b,l,j) for b in range(a+1) for j in range(oln(b))) if i<oln(a) else 0
@table(nV(),5,nB())
def oT(l: Nat, a: Nat, i: Nat) -> Real:
    return oH(a,i,l)
assert all(cl(mi(i))==cl(i) and gx(mi(i))==gx(i) and gy(mi(i))==gy(i) and gz(mi(i))==-gz(i) for i in range(nB()))
assert th(4)==0 and nv(4)==1 and vc(4,0)==1 and ver(0)==0 and 0<mass() and nV()==466
assert psd(64,lambda p,q: -oms(p,q)+sum(oz(k,p)*oz(k,q) for k in range(46)))
assert psd(466,lambda k,l: sum(omy(k,p)*oy(l,p) for p in range(64))-sum(ow(a,k,i)*oT(l,a,i) for a in range(5) for i in range(oln(a)))-(0.000000000001 if k==l else 0))

def nM() -> Nat: ...
def me(i0: Nat) -> Real: ...
def rc(i0: Nat) -> Real: ...
def rer(i0: Nat) -> Real: ...
def kap() -> Real: ...
def vsh(i0: Nat) -> Real: ...
def rex(u: Nat) -> Real:
    return abs(rer(u))
def gl(c: Real, a: Real, r: Real, s: Real, k: Nat) -> Real:
    return (c if k==0 else 0) if a==0 else qm_below_gaussian(c,a,4,r,s,k)
def rho(i: Nat) -> Real:
    return max(me(i),0.00001)
def pw0(a: Nat, r: Real, s: Real, k: Nat) -> Real:
    return qm_below_poles(0,th(a)*(kap()*8),4,r,s,k)+sum(gl(vc(a,u),ve(u),r,s,k) for u in range(nv(a)))
def pw1(a: Nat, r: Real, s: Real, k: Nat) -> Real:
    return qm_below_poles(nZ(a)*0.00000254,-nZ(a),4,r,s,k)+sum(gl(-vc(a,u),ve(u),r,s,k) for u in range(nv(a)))
def pw2(a: Nat, r: Real, s: Real, k: Nat) -> Real:
    return sum(gl(rc(u),rex(u),r,s,k) for u in range(15))
def pw3(i: Nat, r: Real, s: Real, k: Nat) -> Real:
    return sum(gl(exp(0.5)/rho(i)*rc(u),1/(2*rho(i)**2)+rex(u),r,s,k)+gl(0.004*rc(u),rex(u),r,s,k)+gl(-0.175*rc(u),0.01+rex(u),r,s,k) for u in range(15))
assert 0<nM() and me(0)==0 and me(nM())==0 and 0<kap() and all(0<th(a) for a in range(4)) and all(0<=vc(3,u) for u in range(nv(3))) and th(0)+th(1)+th(2)+th(3)+56*0.00000254<=1 and all(0<=me(i) for i in range(nM()))
assert all(th(a)*(kap()**2/2)<=pw0(a,me(i),me(i+1),0)+sum(min(0,pw0(a,me(i),me(i+1),k+1)) for k in range(4)) for a in range(3) for i in range(nM()))
assert all(-vsh(a)<=pw1(a,me(i),me(i+1),0)+sum(min(0,pw1(a,me(i),me(i+1),k+1)) for k in range(4)) for a in range(3) for i in range(nM()))
assert all(0.0001<=pw2(0,me(i),me(i+1),0)+sum(min(0,pw2(0,me(i),me(i+1),k+1)) for k in range(4)) for i in range(nM()))
assert all(1<=pw3(i,me(i),me(i+1),0)+sum(min(0,pw3(i,me(i),me(i+1),k+1)) for k in range(4)) for i in range(nM()))

def nK() -> Nat: ...
@table(nK(),nK(),nK(),nK(),15)
def rr(a: Nat, b: Nat, c: Nat, d: Nat, u: Nat) -> Real:
    return -red(red(aex(a)+aex(b),aex(c)+aex(d)),rex(u))
@table(nK(),nK(),nK(),nK(),15)
def rv(a: Nat, b: Nat, c: Nat, d: Nat, u: Nat) -> Real:
    return rc(u)*vol(aex(a)+aex(b)+(aex(c)+aex(d)))*vol(red(aex(a)+aex(b),aex(c)+aex(d))+rex(u))
def rint(i: Nat, j: Nat, k: Nat, l: Nat, r: Real) -> Real:
    a = cl(i)
    b = cl(j)
    c = cl(k)
    d = cl(l)
    return sum(rv(a,b,c,d,u)*exp(rr(a,b,c,d,u)*r) for u in range(15))
@table(119,119)
def rikk(i: Nat, j: Nat) -> Real:
    return kk(nB()+i,nB()+j)
@table(119,119)
def ripx(i: Nat, j: Nat) -> Real:
    return px(nB()+i,nB()+j)
@table(119,119)
def ripy(i: Nat, j: Nat) -> Real:
    return py(nB()+i,nB()+j)
@table(119,119)
def ripz(i: Nat, j: Nat) -> Real:
    return pz(nB()+i,nB()+j)
def rig(i: Nat, j: Nat, k: Nat, l: Nat) -> Real:
    return rikk(i,j)*rikk(k,l)*rint(nB()+i,nB()+j,nB()+k,nB()+l,d2(ripx(i,j),ripy(i,j),ripz(i,j),ripx(k,l),ripy(k,l),ripz(k,l)))
@table(119*(119+1)//2,119*(119+1)//2)
def ri0(u: Nat, v: Nat) -> Real:
    return rig(ti(u),tj(u),ti(v),tj(v))*(0.5 if ti(v)==ti(u) else 1) if ti(v)<=ti(u) else 0
@table(119*(119+1)//2,64,119)
def ri1(u: Nat, s: Nat, k: Nat) -> Real:
    return sum(ri0(u,tri(k,l))*pC(s,l) for l in range(ti(u)+1)) if k<=ti(u) else 0
@table(119*(119+1)//2,64*(64+1)//2)
def ri2(u: Nat, v: Nat) -> Real:
    return sum(pC(ti(v),k)*ri1(u,tj(v),k) for k in range(ti(u)+1))
@table(64*(64+1)//2,119*(119+1)//2)
def rit(v: Nat, u: Nat) -> Real:
    return ri2(u,v)
@table(64*(64+1)//2,64,119)
def ri3(v: Nat, q: Nat, i: Nat) -> Real:
    return sum(rit(v,tri(i,j))*pC(q,j) for j in range(119))
@table(64*(64+1)//2,64*(64+1)//2)
def ri4(v: Nat, u: Nat) -> Real:
    return sum(pC(ti(u),i)*ri3(v,tj(u),i) for i in range(119))
def ri5(p: Nat, q: Nat, r: Nat, s: Nat) -> Real:
    return ri4(tri(r,s),tri(p,q))+ri4(tri(p,q),tri(r,s))

def par(i0: Nat) -> Nat: ...
def rk(i0: Nat, i1: Nat) -> Nat: ...
def fL(i0: Nat, i1: Nat, i2: Nat) -> Real: ...
def fY(i0: Nat, i1: Nat) -> Real: ...
def fz() -> Real: ...
@table(3,4097,4097)
def fX0(t: Nat, i: Nat, j: Nat) -> Real:
    return sum(fL(t,i,k)*fL(t,j,k) for k in range(rk(t,par(i)))) if j<=i and par(i)==par(j) else 0
def fX(t: Nat, i: Nat, j: Nat) -> Real:
    return fX0(t,max(i,j),min(i,j))
def f4(t: Nat, p: Nat, q: Nat, r: Nat, s: Nat) -> Real:
    return fX(t,p*64+q,r*64+s)
def zz2(p: Nat, q: Nat, r: Nat, s: Nat) -> Real:
    return f4(0,p,r,s,q)-f4(1,p,r,s,q)-2*f4(1,p,s,r,q)+f4(2,r,s,p,q)-dl(q,s)*fY(p,r)+dl(p,r)*dl(q,s)*fz()
def zz1(p: Nat, r: Nat) -> Real:
    return sum(f4(0,p,q,r,q)+3*f4(1,p,q,r,q)-2*f4(2,q,p,q,r)-2*f4(2,p,q,r,q)+f4(2,q,p,r,q)+f4(2,p,q,q,r) for q in range(64))+2*fX(0,4096,p*64+r)+5*fY(p,r)-10*fz()*dl(p,r)
zz0 = fX(0,4096,4096)+30*fz()+sum(4*f4(2,p,q,p,q)-2*f4(2,p,q,q,p) for p in range(64) for q in range(64))
assert 0<=fz() and psd(64,lambda p,q: fY(p,q))

def blk(i0: Nat) -> Nat: ...
def plc(i0: Nat) -> Nat: ...
def bsz(i0: Nat) -> Nat: ...
def mem(i0: Nat, i1: Nat) -> Nat: ...
def sw(i: Nat) -> Nat:
    return i%64*64+i//64
@table(4096)
def sgn(i: Nat) -> Real:
    return sqrt(2)-1 if sw(i)==i else real(1) if sw(i)<i else real(-1)
def bA(t: Nat, i: Nat, j: Nat) -> Real:
    return ri5(i//64,j//64,i%64,j%64) if t==0 else (zz2(i//64,i%64,j//64,j%64)+zz2(i%64,i//64,j%64,j//64)+zz2(j//64,j%64,i//64,i%64)+zz2(j%64,j//64,i%64,i//64))/2
@table(2,4096,4096)
def bT(t: Nat, i: Nat, j: Nat) -> Real:
    return bA(t,i,j)
def bC(t: Nat, i: Nat, j: Nat) -> Real:
    return (sgn(i)*(sgn(j)*bT(t,i,j)+bT(t,i,sw(j)))+(sgn(j)*bT(t,sw(i),j)+bT(t,sw(i),sw(j))))/2
@table(2,4,bsz(0),bsz(0))
def bB(t: Nat, b: Nat, i: Nat, j: Nat) -> Real:
    return bC(t,mem(b,max(i,j)),mem(b,min(i,j)))+(0.00000001 if i==j else 0)
@table(4,bsz(0),bsz(0))
def bP(b: Nat, i: Nat, j: Nat) -> Real:
    return sum(bB(0,b,i,k)*bB(1,b,j,k) for k in range(bsz(b))) if i<bsz(b) and j<bsz(b) else 0
@table(4,bsz(0),bsz(0))
def bQ(b: Nat, i: Nat, j: Nat) -> Real:
    return sum(bP(b,i,k)*bB(0,b,j,k) for k in range(bsz(b))) if i<bsz(b) and j<=i else 0
assert all(blk(i)<4 and plc(i)<bsz(blk(i)) and mem(blk(i),plc(i))==i for i in range(4096))
assert all(mem(b,k)<4096 and blk(mem(b,k))==b and plc(mem(b,k))==k for b in range(4) for k in range(bsz(b)))
assert all(abs(bC(t,i,j)+(0.00000001 if i==j else 0)-(bB(t,blk(i),plc(i),plc(j)) if blk(i)==blk(j) else 0))<=0.000000000001 for t in range(2) for i in range(4096) for j in range(4096))
assert all(psd(bsz(b),lambda i,j: bB(0,b,i,j)-(0.00000001 if i==j else 0)) and psd(bsz(b),lambda i,j: bB(0,b,i,j)-bQ(b,max(i,j),min(i,j))) for b in range(4))

@table(119,119)
def pS(i: Nat, j: Nat) -> Real:
    return ovf(al(nB()+i),al(nB()+j),dij(nB()+i,nB()+j))
@table(64,64)
def pG(p: Nat, q: Nat) -> Real:
    return sum(pC(p,i)*pS(i,j)*pC(q,j) for i in range(119) for j in range(119))
assert psd(128,lambda p,q: dl(p,q)-dl(p%2,q%2)*pG(p//2,q//2))
assert psd(64,lambda p,q: oms(p,q)-zz1(p,q))
lowE = nrep(0.83)-zz0-6*(mass()+vsh(0)+vsh(1)+vsh(2))-3*0.175-15*0.004-sum(vc(3,u)/0.175*(0.175*exp(-0.01*d2(sx(u),sy(u),0,sx(v),sy(v),0)))*(vc(3,v)/0.175) for u in range(nv(3)) for v in range(nv(3)))/2

def uo(i0: Nat) -> Nat: ...
def un(i0: Nat) -> Nat: ...
def uM(i0: Nat) -> Nat: ...
def uD(i0: Nat) -> Nat: ...
def ud(i0: Nat, i1: Nat, i2: Nat) -> Nat: ...
def grp(i0: Nat, i1: Nat) -> Nat: ...
def uG() -> Nat: ...
def ut(i0: Nat) -> Real: ...
def ue(i0: Nat) -> Real: ...
def uC(i0: Nat, i1: Nat, i2: Nat) -> Real: ...
def uc(i0: Nat, i1: Nat) -> Real: ...
def uB() -> Real: ...
@table(uG(),100,100)
def uS(g: Nat, p: Nat, q: Nat) -> Real:
    return ovf(al(uo(g)+p),al(uo(g)+q),dij(uo(g)+p,uo(g)+q))
@table(uG(),45,100)
def uSC(g: Nat, i: Nat, p: Nat) -> Real:
    return sum(uS(g,p,q)*uC(g,i,q) for q in range(un(g)))
@table(uG(),45,45)
def uW(g: Nat, i: Nat, j: Nat) -> Real:
    return sum(uC(g,j,p)*uSC(g,i,p) for p in range(un(g)))-sum(uW(g,k,j)*uW(g,k,i)/uW(g,k,k) for k in range(i))
@table(uG(),45,100)
def uU(g: Nat, i: Nat, p: Nat) -> Real:
    return (uC(g,i,p)-sum(uW(g,k,i)/sqrt(uW(g,k,k))*uU(g,k,p) for k in range(i)))/sqrt(uW(g,i,i))
def bo(x: Real) -> Real:
    return erf(sqrt(x))/sqrt(x)*sqrt(pi)/2 if 0.01<x else boys(0,x)
def cou(i: Nat, j: Nat, k: Nat, l: Nat, r: Real) -> Real:
    p = al(i)+al(j)
    q = al(k)+al(l)
    return 2*pi**2*sqrt(pi/(p+q))/(p*q)*bo(p*q/(p+q)*r)
def hco(t: Real, s: Real, i: Nat, j: Nat) -> Real:
    return kif(al(i),al(j),dij(i,j))+sum(-s*nZ(a)*(kk(i,j)*(2*pi/(al(i)+al(j))*bo((al(i)+al(j))*d2(px(i,j),py(i,j),pz(i,j),t*nX(a),t*nY(a),0)))) for a in range(3))
def uP(g: Nat, I: Nat, J: Nat, i: Nat, j: Nat) -> Nat:
    return prod(1 if m==i or m==j or ud(g,I,m)==ud(g,J,m) else 0 for m in range(6))
def uchk(g: Nat) -> Real:
    @table(un(g),un(g))
    def ekk(i: Nat, j: Nat) -> Real:
        return kk(uo(g)+i,uo(g)+j)
    @table(un(g),un(g))
    def epx(i: Nat, j: Nat) -> Real:
        return px(uo(g)+i,uo(g)+j)
    @table(un(g),un(g))
    def epy(i: Nat, j: Nat) -> Real:
        return py(uo(g)+i,uo(g)+j)
    @table(un(g),un(g))
    def epz(i: Nat, j: Nat) -> Real:
        return pz(uo(g)+i,uo(g)+j)
    def eg(i: Nat, j: Nat, k: Nat, l: Nat) -> Real:
        return ekk(i,j)*ekk(k,l)*cou(uo(g)+i,uo(g)+j,uo(g)+k,uo(g)+l,d2(epx(i,j),epy(i,j),epz(i,j),epx(k,l),epy(k,l),epz(k,l)))
    @table(un(g)*(un(g)+1)//2,un(g)*(un(g)+1)//2)
    def e0(u: Nat, v: Nat) -> Real:
        return eg(ti(u),tj(u),ti(v),tj(v))*(0.5 if ti(v)==ti(u) else 1) if ti(v)<=ti(u) else 0
    @table(un(g)*(un(g)+1)//2,uM(g),un(g))
    def e1(u: Nat, s: Nat, k: Nat) -> Real:
        return sum(e0(u,tri(k,l))*uU(g,s,l) for l in range(ti(u)+1)) if k<=ti(u) else 0
    @table(un(g)*(un(g)+1)//2,uM(g)*(uM(g)+1)//2)
    def e2(u: Nat, v: Nat) -> Real:
        return sum(uU(g,ti(v),k)*e1(u,tj(v),k) for k in range(ti(u)+1))
    @table(uM(g)*(uM(g)+1)//2,un(g)*(un(g)+1)//2)
    def et(v: Nat, u: Nat) -> Real:
        return e2(u,v)
    @table(uM(g)*(uM(g)+1)//2,uM(g),un(g))
    def e3(v: Nat, q: Nat, i: Nat) -> Real:
        return sum(et(v,tri(i,j))*uU(g,q,j) for j in range(un(g)))
    @table(uM(g)*(uM(g)+1)//2,uM(g)*(uM(g)+1)//2)
    def e4(v: Nat, u: Nat) -> Real:
        return sum(uU(g,ti(u),i)*e3(v,tj(u),i) for i in range(un(g)))
    def e5(p: Nat, q: Nat, r: Nat, s: Nat) -> Real:
        return e4(tri(r,s),tri(p,q))+e4(tri(p,q),tri(r,s))
    def en(s: Real) -> Real:
        @table(un(g),un(g))
        def h0(p: Nat, q: Nat) -> Real:
            return hco(ut(g),s,uo(g)+p,uo(g)+q)
        @table(uM(g),uM(g))
        def h1(i: Nat, j: Nat) -> Real:
            return sum(uU(g,i,p)*h0(p,q)*uU(g,j,q) for p in range(un(g)) for q in range(un(g)))
        return sum(uc(g,I)*((s*nrep(ut(g))-uB()*s**2)*uP(g,I,J,6,6)+sum(h1(ud(g,I,i),ud(g,J,i))*uP(g,I,J,i,i) for i in range(6))+sum(0 if j==i or uP(g,I,J,i,j)==0 else s*uP(g,I,J,i,j)*(e5(ud(g,I,i),ud(g,J,i),ud(g,I,j),ud(g,J,j))-dl(i//3,j//3)*e5(ud(g,I,i),ud(g,J,j),ud(g,I,j),ud(g,J,i))) for i in range(6) for j in range(6))/2)*uc(g,J) for I in range(uD(g)) for J in range(uD(g)))
    return max(en(ue(g)/ut(g)),en(ue(g+1)/ut(g)))
assert 0<uG() and ue(0)<=0.83 and 1.2<=ue(uG()) and uB()<=0
assert all(0<ut(g) and un(g)<=128 and uM(g)<=128 and all(0<uW(g,i,i) for i in range(uM(g))) and all(ud(g,I,i)<uM(g) and grp(g,ud(g,I,i))==i%3 for I in range(uD(g)) for i in range(6)) for g in range(uG()))
def uall(g: Nat) -> Real:
    return real(-1) if g==0 else max(uall(g-1),uchk(g-1))
assert uall(uG())<0

assert -17.98492<=show(lowE) and uB()<-17.81507
```

## Proof

Comments that start with `-->` or `/->` are Lean's own output: what is new in the first goal and its hypotheses before the next tactic, apart from very long entries. In them, … is a subterm that hasn't changed since that goal or hypothesis was last shown.

```lean
-- Left out here: 1415 repetitive declarations (Config, unit, unitOf, …, pt).
section
noncomputable section
open QM Finset Numerics
namespace W
lemma pt_d (x y z u v w) : ‖pt x y z - pt u v w‖^2 = d2 x y z u v w := by
  simp [EuclideanSpace.norm_sq_eq, Fin.sum_univ_three, pt, d2]
lemma nsq (A B : Space) : ‖A-B‖^2 = (A 0-B 0)^2+(A 1-B 1)^2+(A 2-B 2)^2 := by
  simp [EuclideanSpace.norm_sq_eq, Fin.sum_univ_three]
def gs (a : ℝ) (A x : Space) : ℝ := Real.exp (-a*‖x-A‖^2)
lemma gs_gto (a A) : gs a A = gto a A 0 := by ext x; simp [gs,gto]
lemma gs_h (a A x) : hermiteGauss a 0 (A-x) = gs a A x := by
  simp [gs,hermiteGauss,qm_gauss_derivative,norm_sub_rev]
lemma gs_t {a} (h : 0<a) (A) : Trial (gs a A) := by unfold gs; fun_prop (disch := positivity)
lemma gs_s {a} (h : 0≤a) (A) : Tempered (gs a A) := by
  rcases h.eq_or_lt with rfl|h
  · unfold gs; simp only [neg_zero,zero_mul]; fun_prop
  · exact (gs_t h A).tempered
lemma gs_mul {a b} (ha : 0≤a) (hb : 0≤b) (x y z u v w X) : gs a (pt x y z) X * gs b (pt u v w) X =
    Real.exp (-red a b*d2 x y z u v w) * gs (a+b) (pt (mid a x b u) (mid a y b v) (mid a z b w)) X := by
  by_cases h : 0<a+b
  --> h : 0 < a + b
  · simp only [gs,←Real.exp_add,nsq]; congr 1; simp [pt,mid,red,h,d2]; field_simp; /-> ⊢ (-(a * ((X.ofLp 0 - x) ^ 2 + (X.ofLp 1 - y) ^ 2 + (X.ofLp 2 - z) ^ 2)) + -(b * ((X.ofLp 0 - u) ^ 2 + (X.ofLp 1 - v) ^ 2 + (X.ofLp 2 - w) ^ 2))) * (a + b) ^ 2 = -(a * b * (a + b) * ((x - u) ^ 2 + (y - v) ^ 2 + (z - w) ^ 2)) + (-b + -a) * ((X.ofLp 0 * (a + b) - (a * x + b * u)) ^ 2 + (X.ofLp 1 * (a + b) - (a * y + b * v)) ^ 2 + (X.ofLp 2 * (a + b) - (a * z + b * w)) ^ 2) -/ ring
  --> h : ¬0 < a + b
  · obtain rfl : a=0 := by linarith
    --> ⊢ gs 0 (pt x y z) X * gs b (pt u v w) X = Real.exp (-red 0 b * d2 x y z u v w) * gs (0 + b) (pt (mid 0 x b u) (mid 0 y b v) (mid 0 z b w)) X
    obtain rfl : b=0 := by linarith
    --> ⊢ gs 0 (pt x y z) X * gs 0 (pt u v w) X = Real.exp (-red 0 0 * d2 x y z u v w) * gs (0 + 0) (pt (mid 0 x 0 u) (mid 0 y 0 v) (mid 0 z 0 w)) X
    simp [gs,red]
lemma gs_ov {a b} (ha : 0<a) (hb : 0≤b) (A B) : ∫ x, gs a A x*gs b B x = ovf a b (‖A-B‖^2) := by
  have := hermiteGauss_overlap (l:=0) (m:=0) (P:=A) (Q:=B) ha hb
  --> this : ∫ (x : Space), hermiteGauss a 0 (A - x) * hermiteGauss b 0 (B - x) = (-1) ^ (0 0 + 0 1 + 0 2) * √(Real.pi / (a + b)) ^ 3 * hermiteGauss (a * b / (a + b)) (0 + 0) (A - B)
  simp only [add_zero,gs_h] at this
  --> this : ∫ (x : Space), gs a A x * gs b B x = … * gs (a * b / (a + b)) A B
  rw [this]; /-> ⊢ (-1) ^ (0 0 + 0 1 + 0 2) * √(Real.pi / (a + b)) ^ 3 * gs (a * b / (a + b)) A B = ovf a b (‖A - B‖ ^ 2) -/ simp [ovf,vol,red,show 0<a+b by linarith,gs,norm_sub_rev,mul_comm]
def tg (a : ℝ) (A x : Space) : ℝ := ∑ k : Fin 4, ![3*a,-2*a^2,-2*a^2,-2*a^2] k * gto a A (![![0,0,0],![2,0,0],![0,2,0],![0,0,2]] k) x
lemma tg_t {a} (h : 0<a) (A) : Trial (tg a A) := by unfold tg; /-> ⊢ Trial fun x => ∑ k, ![3 * a, -2 * a ^ 2, -2 * a ^ 2, -2 * a ^ 2] k * gto a A (![![0, 0, 0], ![2, 0, 0], ![0, 2, 0], ![0, 0, 2]] k) x -/ fun_prop (disch := positivity)
lemma tg_lap (a A x) : -lap (gs a A) x/2 = tg a A x := by
  rw [gs_gto,lap_gto]; simp [tg,gto,Fin.sum_univ_four,Fin.sum_univ_three,Fin.prod_univ_three]; ring
lemma o20 (a A b B) : qm_overlap a A 2 b B 0 = ((b*(B-A)/(a+b))^2+1/(2*(a+b)))*qm_overlap a A 0 b B 0 := by
  simp [qm_overlap,qm_product,qm_expansion]; /-> ⊢ Real.exp (-(a * b / (a + b) * (A - B) ^ 2)) * (b * (B - A) / (a + b) * (b * (B - A) / (a + b)) + (a + b)⁻¹ * 2⁻¹) * √(Real.pi / (a + b)) = ((b * (B - A) / (a + b)) ^ 2 + (a + b)⁻¹ * 2⁻¹) * (Real.exp (-(a * b / (a + b) * (A - B) ^ 2)) * √(Real.pi / (a + b))) -/ ring
lemma o02 (a A b B) : qm_overlap a A 0 b B 2 = ((a*(A-B)/(a+b))^2+1/(2*(a+b)))*qm_overlap a A 0 b B 0 := by
  simp [qm_overlap,qm_product,qm_expansion]; /-> ⊢ Real.exp (-(a * b / (a + b) * (A - B) ^ 2)) * (a * (A - B) / (a + b) * (a * (A - B) / (a + b)) + (a + b)⁻¹ * 2⁻¹) * √(Real.pi / (a + b)) = ((a * (A - B) / (a + b)) ^ 2 + (a + b)⁻¹ * 2⁻¹) * (Real.exp (-(a * b / (a + b) * (A - B) ^ 2)) * √(Real.pi / (a + b))) -/ ring
lemma e22 (h u v) : qm_expansion 2 2 0 h u v = u^2*v^2+h*(u^2+4*u*v+v^2)+3*h^2 := by
  simp [qm_expansion]; /-> ⊢ u * (u * (v * v + h) + (h * v + v * h)) + (h * (v * v + h) + u * (h * v + v * h) + 2 * (h * h)) = … -/ ring
lemma o22 (a A b B) : qm_overlap a A 2 b B 2 = qm_expansion 2 2 0 (1/(2*(a+b))) (b*(B-A)/(a+b)) (a*(A-B)/(a+b))*qm_overlap a A 0 b B 0 := by
  have this (h u v) : qm_expansion 0 0 0 h u v = 1 := by simp [qm_expansion]
  simp only [qm_overlap,qm_product,this]; /-> ⊢ Real.exp (-(a * b / (a + b)) * (A - B) ^ 2) * … * √(Real.pi / (a + b)) = qm_expansion 2 2 0 (1 / (2 * (a + b))) (b * (B - A) / (a + b)) (a * (A - B) / (a + b)) * (Real.exp (-(a * b / (a + b)) * (A - B) ^ 2) * 1 * √(Real.pi / (a + b))) -/ ring
lemma tg_ov {a b} (ha : 0<a) (hb : 0<b) (A B) : (∫ x, tg a A x*gs b B x) = kif a b (‖A-B‖^2) ∧
    ∫ x, tg a A x*tg b B x = ttf a b (‖A-B‖^2) := by
  have h : 0<a+b := by positivity
  have k (r) : kif a b r = ovf a b r*(red a b*(3-2*red a b*r)) := rfl
  rw [k,ttf,←gs_ov ha hb.le]
  --> ⊢ ∫ (x : Space), tg a A x * gs b B x = (∫ (x : Space), gs a A x * gs b B x) * (red a b * (3 - 2 * red a b * ‖A - B‖ ^ 2)) ∧ ∫ (x : Space), tg a A x * tg b B x = (∫ (x : Space), gs a A x * gs b B x) * (red a b ^ 2 * (15 - 20 * red a b * ‖A - B‖ ^ 2 + 4 * (red a b * ‖A - B‖ ^ 2) ^ 2))
  simp only [gs_gto,tg]
  have I (l m) : Integrable fun x => gto a A l x*gto b B m x := by fun_prop (disch := positivity)
  rw [integral_sum_mul_sum _ _ _ _ (fun _ _ _ _ => I _ _)]
  simp only [sum_mul,mul_assoc]
  rw [integral_finsetSum _ (fun _ _ => (I _ _).const_mul _)]
  simp only [integral_const_mul,gto_overlap h,nsq]
  simp [Fin.sum_univ_four,Fin.prod_univ_three,o20,o02,o22,e22,red,h]
  rw [←neg_sub (A 0) (B 0),←neg_sub (A 1) (B 1),←neg_sub (A 2) (B 2)]
  generalize A 0-B 0=x; generalize A 1-B 1=y; generalize A 2-B 2=z
  --> x y z : ℝ  ⊢ (long)
  constructor <;> field_simp <;> ring
lemma alp (i) : 0<al i := lt_max_of_lt_right (by norm_num)
lemma alp2 (i j) : 0<al i+al j := add_pos (alp i) (alp j)
def bs (i : ℕ) := gs (al i) (pt (gx i) (gy i) (gz i))
def tb (i : ℕ) := tg (al i) (pt (gx i) (gy i) (gz i))
@[fun_prop] lemma bs_t (i) : Trial (bs i) := gs_t (alp i) _
@[fun_prop] lemma tb_t (i) : Trial (tb i) := tg_t (alp i) _
lemma bs_mul (i j x) : bs i x*bs j x = kk i j*gs (al i+al j) (pt (px i j) (py i j) (pz i j)) x :=
  gs_mul (alp i).le (alp j).le ..
lemma bs_ov (i j) : ∫ x, bs i x*bs j x = ovf (al i) (al j) (dij i j) := by
  unfold bs; rw [gs_ov (alp i) (alp j).le,pt_d]; /-> ⊢ ovf (al i) (al j) (d2 (gx i) (gy i) (gz i) (gx j) (gy j) (gz j)) = ovf (al i) (al j) (dij i j) -/ rfl
lemma bs_green (i) {v f} (hv : Weight v) (hf : Trial f) : form₁ v (bs i) f = (∫ x, tb i x*f x)+∫ x, v x*(bs i x*f x) := by
  have := green₁ (v:=fun _=>0) (h:=tb i) [] (by fun_prop) (bs_t i) hf (by fun_prop)
    (fun x _ => by
      --> x : Space;  x✝ : x ∉ []  ⊢ ContDiffAt ℝ 2 (bs i) x
      have : ContDiff ℝ 2 (bs i) := Real.contDiff_exp.comp (contDiff_const.mul ((contDiff_id.sub contDiff_const).norm_sq ℝ))
      exact this.contDiffAt) (fun x _ => by simp only [zero_mul,add_zero]; /-> x : Space;  x✝ : x ∉ []  ⊢ -lap (bs i) x / 2 = tb i x -/ exact tg_lap ..)
  --> this : form₁ (fun x => 0) (bs i) f = ∫ (x : Space), tb i x * f x
  rw [←this,form₁_eq hv (bs_t i) hf,form₁_eq (by fun_prop) (bs_t i) hf]; /-> ⊢ ∑ k, (∫ (x : Space), pd (unit k) (bs i) x * pd (unit k) f x) / 2 + ∫ (x : Space), v x * (bs i x * f x) = (∑ k, (∫ (x : Space), pd (unit k) (bs i) x * pd (unit k) f x) / 2 + ∫ (x : Space), 0 * (bs i x * f x)) + ∫ (x : Space), v x * (bs i x * f x) -/ simp
lemma mm {α} {f : ℕ → ℕ → α} (h : ∀ i j, f i j=f j i) (i j) : f (max i j) (min i j)=f i j := by
  rcases le_total i j with k|k <;> simp [k,h j i]
macro "sc " i:ident h:ident : tactic => `(tactic| (refine Finset.sum_congr rfl fun $i $h => ?_; try replace $h := Finset.mem_range.1 $h))
def S4 (n : ℕ) (f : ℕ → ℕ → ℕ → ℕ → ℝ) := ∑ p∈range n,∑ q∈range n,∑ r∈range n,∑ s∈range n, f p q r s
lemma S4a (n f) : S4 n f = S4 n fun p q r s => f q p r s := sum_comm
lemma S4b (n f) : S4 n f = S4 n fun p q r s => f p r q s := sum_congr rfl fun _ _ => sum_comm
lemma S4c (n f) : S4 n f = S4 n fun p q r s => f p q s r := sum_congr rfl fun _ _ => sum_congr rfl fun _ _ => sum_comm
lemma S4t (n f) : S4 n f = S4 n fun p q r s => f r s p q :=
  (S4b ..).trans <| (S4a ..).trans <| (S4c ..).trans (S4b ..)
section
variable (n : ℕ) (g : ℕ → ℕ → ℕ → ℕ → ℝ) (C : ℕ → ℕ → ℝ)
def x0 (u v : ℕ) : ℝ := if ti v≤ti u then g (ti u) (tj u) (ti v) (tj v)*(if ti v=ti u then 0.5 else 1) else 0
def x2 (u r s : ℕ) := ∑ k∈range (ti u+1), C r k * if k≤ti u then ∑ l∈range (ti u+1), x0 g u (tri k l)*C s l else 0
def x4 (p q r s : ℕ) := ∑ i∈range n, C p i*∑ j∈range n, x2 g C (tri i j) r s*C q j
def x5 (p q r s : ℕ) := x4 n g C (ti (tri p q)) (tj (tri p q)) (ti (tri r s)) (tj (tri r s))+x4 n g C (ti (tri r s)) (tj (tri r s)) (ti (tri p q)) (tj (tri p q))
def wt (a b : ℕ) : ℝ := if b≤a then (if b=a then 0.5 else 1) else 0
lemma x4e (F : G.Facts) (hn : n≤128) (h1 : ∀ i j, g i j=g j i) (h2 : ∀ i j k l, g i j k l=g i j l k) (p q r s) :
    x4 n g C p q r s = S4 n fun i j k l => wt (max i j) (max k l)*(C p i*C q j*g i j k l*(C r k*C s l)) := by
  unfold x4 S4; sc i hi; rw [mul_sum]; sc j hj
  --> i : ℕ;  hi : i < n;  j : ℕ;  hj : j < n
  --> ⊢ C p i * (x2 g C (tri i j) r s * C q j) = ∑ r_1 ∈ range n, ∑ s_1 ∈ range n, (fun i j k l => …) i j r_1 s_1
  obtain ⟨a,b⟩ := F.1 i (by omega) j (by omega)
  --> a : ti (tri i j) = max i j;  b : tj (tri i j) = min i j
  have sub : range (max i j+1) ⊆ range n := range_mono (by omega)
  rw [x2,a,sum_mul,mul_sum]
  --> ⊢ ∑ i_1 ∈ range (max i j + 1), C p i * ((C r i_1 * if i_1 ≤ max i j then ∑ l ∈ range (max i j + 1), x0 g (tri i j) (tri i_1 l) * C s l else 0) * C q j) = …
  refine sum_subset_zero_on_sdiff sub (fun k hk => sum_eq_zero fun l _ => ?_) fun k hk => ?_
  --> k : ℕ;  hk : k ∈ range n \ range (max i j + 1);  l : ℕ;  x✝ : l ∈ range n
  --> ⊢ (fun i j k l => wt (max i j) (max k l) * (C p i * C q j * g i j k l * (C r k * C s l))) i j k l = 0
  · simp only [mem_sdiff,mem_range] at hk; beta_reduce; /-> hk : k < n ∧ ¬k < max i j + 1  ⊢ wt (max i j) (max k l) * (C p i * C q j * g i j k l * (C r k * C s l)) = 0 -/ rw [wt,if_neg (by omega),zero_mul]
  --> k : ℕ;  hk : k ∈ range (max i j + 1)
  --> ⊢ C p i * ((C r k * if k ≤ max i j then ∑ l ∈ range (max i j + 1), x0 g (tri i j) (tri k l) * C s l else 0) * C q j) = ∑ s_1 ∈ range n, … i j k s_1
  rw [mem_range] at hk
  --> hk : k < max i j + 1
  rw [if_pos (by omega),mul_sum,sum_mul,mul_sum]
  --> ⊢ ∑ i_1 ∈ range (max i j + 1), C p i * (C r k * (x0 g (tri i j) (tri k i_1) * C s i_1) * C q j) = …
  refine sum_subset_zero_on_sdiff sub (fun l hl => ?_) fun l hl => ?_
  --> l : ℕ;  hl : l ∈ range n \ range (max i j + 1)
  --> ⊢ (fun i j k l => wt (max i j) (max k l) * (C p i * C q j * g i j k l * (C r k * C s l))) i j k l = 0
  · simp only [mem_sdiff,mem_range] at hl; beta_reduce; /-> hl : l < n ∧ ¬l < max i j + 1  ⊢ wt (max i j) (max k l) * (C p i * C q j * g i j k l * (C r k * C s l)) = 0 -/ rw [wt,if_neg (by omega),zero_mul]
  --> l : ℕ;  hl : l ∈ range (max i j + 1)
  --> ⊢ C p i * (C r k * (x0 g (tri i j) (tri k l) * C s l) * C q j) = … i j k l
  rw [mem_range] at hl
  --> hl : l < max i j + 1
  obtain ⟨c,d⟩ := F.1 k (by omega) l (by omega)
  --> c : ti (tri k l) = max k l;  d : tj (tri k l) = min k l
  have : max k l≤ max i j := by omega
  simp only [x0,a,b,c,d,wt,if_pos this,mm h1,mm (h2 i j)]; /-> ⊢ C p i * (C r k * ((g i j k l * if max k l = max i j then 0.5 else 1) * C s l) * C q j) = (if max k l = max i j then 0.5 else 1) * … -/ ring
def EI (K : ℝ → ℝ) (a b c d : Space → ℝ) := ∫ x,∫ y, a x*b x*(c y*d y)*K ‖x-y‖
lemma EI1 (K a b c d) : EI K a b c d=EI K b a c d := by simp only [EI,mul_comm (a _)]
lemma EI2 (K a b c d) : EI K a b c d=EI K a b d c := by simp only [EI,mul_comm (c _)]
lemma x5e (F : G.Facts) (hn : n≤128) (K : ℝ → ℝ) (hK : Weight fun x : Space => K ‖x‖) (o : ℕ)
    (hg : ∀ i j k l, g i j k l=EI K (bs (o+i)) (bs (o+j)) (bs (o+k)) (bs (o+l)))
    (h3 : ∀ i j k l, g i j k l=g k l i j) {p q r s} (hp : p<128) (hq : q<128) (hr : r<128) (hs : s<128) :
    x5 n g C p q r s = EI K (combine n (fun i=>bs (o+i)) C p) (combine n (fun i=>bs (o+i)) C q) (combine n (fun i=>bs (o+i)) C r) (combine n (fun i=>bs (o+i)) C s) := by
  set φ := combine n (fun i=>bs (o+i)) C
  --> ⊢ x5 n g C p q r s = EI K (φ p) (φ q) (φ r) (φ s)
  have e := x4e n g C F hn (fun i j => by ext k l; rw [hg,hg,EI1]) (fun i j k l => by rw [hg,hg,EI2])
  --> e : ∀ (p q r s : ℕ), x4 n g C p q r s = S4 n fun i j k l => wt (max i j) (max k l) * (C p i * C q j * g i j k l * (C r k * C s l))
  have m (p q x) : φ p x*φ q x = ∑ u∈range n×ˢrange n, (C p u.1*C q u.2)*(bs (o+u.1) x*bs (o+u.2) x) := by
    simp only [φ,combine,sum_mul_sum,sum_product]; sc i hi; sc j hj; /-> i : ℕ;  hi : i < n;  j : ℕ;  hj : j < n  ⊢ C p i * bs (o + i) x * (C q j * bs (o + j) x) = C p i * C q j * (bs (o + i) x * bs (o + j) x) -/ ring
  have k (p q r s) : x4 n g C p q r s+x4 n g C r s p q=EI K (φ p) (φ q) (φ r) (φ s) := by
    simp only [EI,m]
    --> ⊢ x4 n g C p q r s + x4 n g C r s p q = ∫ (x : Space) (y : Space), ((∑ u ∈ range n ×ˢ range n, C p u.1 * C q u.2 * (bs (o + u.1) x * bs (o + u.2) x)) * ∑ u ∈ range n ×ˢ range n, C r u.1 * C s u.2 * (bs (o + u.1) y * bs (o + u.2) y)) * K ‖x - y‖
    rw [interaction_sum_sum hK _ _ _ _ (fun _ _ => by fun_prop) (fun _ _ => by fun_prop),e r s,S4t,e]
    --> ⊢ ((S4 n fun i j k l => wt (max i j) (max k l) * (C p i * C q j * g i j k l * (C r k * C s l))) + S4 n fun p_1 q_1 r_1 s_1 => wt (max r_1 s_1) (max p_1 q_1) * (C r r_1 * C s s_1 * g r_1 s_1 p_1 q_1 * (C p p_1 * C q q_1))) = ∑ i ∈ range n ×ˢ range n, C p i.1 * C q i.2 * ∑ j ∈ range n ×ˢ range n, C r j.1 * C s j.2 * ∫ (x : Space) (y : Space), bs (o + i.1) x * bs (o + i.2) x * (bs (o + j.1) y * bs (o + j.2) y) * K ‖x - y‖
    simp only [S4,sum_product,mul_sum,←sum_add_distrib]
    sc i hi; sc j hj; sc k hk; sc l hl
    --> i : ℕ;  hi : i < n;  j : ℕ;  hj : j < n;  k : ℕ;  hk : k < n;  l : ℕ;  hl : l < n
    --> ⊢ … + wt (max k l) (max i j) * (C r k * C s l * g k l i j * (C p i * C q j)) = C p i * C q j * (C r k * C s l * ∫ (x : Space) (y : Space), bs (o + i) x * bs (o + j) x * (bs (o + k) y * bs (o + l) y) * K ‖x - y‖)
    have w (a b) : wt a b=1-wt b a := by unfold wt; /-> ⊢ (if b ≤ a then if b = a then 0.5 else 1 else 0) = 1 - if a ≤ b then if a = b then 0.5 else 1 else 0 -/ split_ifs <;> first | omega | norm_num
    rw [h3 k l,w,hg,EI]; /-> ⊢ (1 - wt (max k l) (max i j)) * ((C p i * C q j * …) * (C r k * C s l)) + wt (max k l) (max i j) * ((C r k * C s l * ∫ (x : Space) (y : Space), bs (o + i) x * bs (o + j) x * (bs (o + k) y * bs (o + l) y) * K ‖x - y‖) * (C p i * C q j)) = C p i * C q j * (C r k * C s l * ∫ (x : Space) (y : Space), bs (o + i) x * bs (o + j) x * (bs (o + k) y * bs (o + l) y) * K ‖x - y‖) -/ ring
  rw [x5,k,(F.1 p hp q hq).1,(F.1 p hp q hq).2,(F.1 r hr s hs).1,(F.1 r hr s hs).2]
  --> ⊢ EI K (φ (max p q)) (φ (min p q)) (φ (max r s)) (φ (min r s)) = EI K (φ p) (φ q) (φ r) (φ s)
  exact (mm (f:=fun p q => EI K (φ p) (φ q) _ _) (fun _ _ => EI1 ..) p q).trans (mm (f:=fun p q => EI K _ _ (φ p) (φ q)) (fun _ _ => EI2 ..) r s)
end
lemma EIb (K i j k l) : EI K (bs i) (bs j) (bs k) (bs l) = kk i j*kk k l*∫ x,∫ y,
    hermiteGauss (al i+al j) 0 (pt (px i j) (py i j) (pz i j)-x)*hermiteGauss (al k+al l) 0 (pt (px k l) (py k l) (pz k l)-y)*K ‖x-y‖ := by
  simp only [EI,bs_mul,gs_h,←integral_const_mul]; congr 1; ext x; congr 1; ext y; /-> x y : Space  ⊢ kk i j * gs (al i + al j) (pt (px i j) (py i j) (pz i j)) x * (kk k l * gs (al k + al l) (pt (px k l) (py k l) (pz k l)) y) * K ‖x - y‖ = kk i j * kk k l * (gs (al i + al j) (pt (px i j) (py i j) (pz i j)) x * gs (al k + al l) (pt (px k l) (py k l) (pz k l)) y * K ‖x - y‖) -/ ring
lemma d2c (x y z u v w) : d2 x y z u v w=d2 u v w x y z := by unfold d2; ring
lemma dil (t) : dilated t nuclei = [(nZ 0,pt (t*nX 0) (t*nY 0) 0),(nZ 1,pt (t*nX 1) (t*nY 1) 0),(nZ 2,pt (t*nX 2) (t*nY 2) 0)] := by
  simp only [dilated,nuclei,List.map,List.cons.injEq,Prod.mk.injEq,and_true]
  --> ⊢ (4 = nZ 0 ∧ t • !₂[-0.492, 48e-3, 0] = pt (t * nX 0) (t * nY 0) 0) ∧ (1 = nZ 1 ∧ t • !₂[-2.955, -0.105, 0] = pt (t * nX 1) (t * nY 1) 0) ∧ 2 = nZ 2 ∧ t • !₂[2.462, -44e-3, 0] = pt (t * nX 2) (t * nY 2) 0
  refine ⟨⟨?_,?_⟩,⟨?_,?_⟩,?_,?_⟩ <;> first | (ext k; fin_cases k <;> simp [pt,nX,nY]) | simp [nZ]
lemma pote (t x) : (molecule 6 3 (dilated t nuclei)).potential x = nrep t+∑ i, (∑ a∈range 3, -nZ a*(1/‖x i-pt (t*nX a) (t*nY a) 0‖))+∑ i,∑ j∈Iio i, 1/‖x i-x j‖ := by
  simp only [molecule,dil,coulomb,nuclearRepulsion,nrep,←pt_d,Real.sqrt_sq (norm_nonneg _)]
  simp [sum_range_succ,sum_add_distrib,div_eq_mul_inv]; ring
end W
end
end

-- Module Ab
section
noncomputable section
open QM Finset Numerics
namespace W
def Dom (n k : ℕ) (q : (Space → ℝ) → ℝ) (g : ℕ → (Space → ℝ) → ℝ) (A : ℕ → ℕ → ℝ) : Prop :=
  ∃ L : ℕ → ℕ → ℝ, (∀ c : ℕ → ℝ, (∀ a<k, ∑ i∈range n, L a i*c i=0) → 0≤quad n A c) ∧
   ∀ f, Trial f → ∃ t : ℕ → ℝ, ∀ c : ℕ → ℝ, (∀ a<k, ∑ i∈range n, L a i*c i=t a) → 2*∑ i∈range n, c i*g i f-quad n A c≤q f
lemma Dom.add {n k l q r g h A B} (a : Dom n k q g A) (b : Dom n l r h B) :
    Dom n (k+l) (fun f=>q f+r f) (fun i f=>g i f+h i f) (fun i j=>A i j+B i j) := by
  obtain ⟨L,a,a'⟩ := a; obtain ⟨M,b,b'⟩ := b
  --> L : ℕ → ℕ → ℝ;  a : ∀ (c : ℕ → ℝ), (∀ a < k, ∑ i ∈ range n, L a i * c i = 0) → 0 ≤ quad n A c
  --> a' : ∀ (f : Space → ℝ), Trial f → ∃ t, ∀ (c : ℕ → ℝ), (∀ a < k, ∑ i ∈ range n, L a i * c i = t a) → 2 * ∑ i ∈ range n, c i * g i f - quad n A c ≤ q f
  --> M : ℕ → ℕ → ℝ;  b : ∀ (c : ℕ → ℝ), (∀ a < l, ∑ i ∈ range n, M a i * c i = 0) → 0 ≤ quad n B c
  --> b' : ∀ (f : Space → ℝ), Trial f → ∃ t, ∀ (c : ℕ → ℝ), (∀ a < l, ∑ i ∈ range n, M a i * c i = t a) → 2 * ∑ i ∈ range n, c i * h i f - quad n B c ≤ r f
  refine ⟨fun i=>if i<k then L i else M (i-k),fun c H=>?_,fun f hf=>?_⟩
  --> c : ℕ → ℝ;  H : ∀ a < k + l, ∑ i ∈ range n, (fun i => if i < k then L i else M (i - k)) a i * c i = 0
  --> ⊢ 0 ≤ quad n (fun i j => A i j + B i j) c
  · rw [quad_add]
    --> ⊢ 0 ≤ quad n A c + quad n B c
    exact add_nonneg (a c fun i hi=>by simpa [hi] using H i (by omega)) (b c fun i hi=>by simpa using H (k+i) (by omega))
  --> f : Space → ℝ;  hf : Trial f
  --> ⊢ ∃ t, ∀ (c : ℕ → ℝ), (∀ a < k + l, ∑ i ∈ range n, (fun i => if i < k then L i else M (i - k)) a i * c i = t a) → 2 * ∑ i ∈ range n, c i * (fun i f => g i f + h i f) i f - quad n (fun i j => A i j + B i j) c ≤ (fun f => q f + r f) f
  obtain ⟨s,a⟩ := a' f hf; obtain ⟨t,b⟩ := b' f hf
  --> s : ℕ → ℝ
  --> a : ∀ (c : ℕ → ℝ), (∀ a < k, ∑ i ∈ range n, L a i * c i = s a) → 2 * ∑ i ∈ range n, c i * g i f - quad n A c ≤ q f
  --> t : ℕ → ℝ
  --> b : ∀ (c : ℕ → ℝ), (∀ a < l, ∑ i ∈ range n, M a i * c i = t a) → 2 * ∑ i ∈ range n, c i * h i f - quad n B c ≤ r f
  refine ⟨fun i=>if i<k then s i else t (i-k),fun c H=>?_⟩
  --> c : ℕ → ℝ
  --> H : ∀ a < k + l, ∑ i ∈ range n, (fun i => if i < k then L i else M (i - k)) a i * c i = (fun i => if i < k then s i else t (i - k)) a
  have a := a c fun i hi=>by simpa [hi] using H i (by omega)
  --> a : 2 * ∑ i ∈ range n, c i * g i f - quad n A c ≤ q f
  have b := b c fun i hi=>by simpa using H (k+i) (by omega)
  --> b : 2 * ∑ i ∈ range n, c i * h i f - quad n B c ≤ r f
  simp only [quad_add,mul_add,sum_add_distrib]; /-> ⊢ 2 * ∑ x ∈ range n, c x * g x f + 2 * ∑ x ∈ range n, c x * h x f - (quad n A c + quad n B c) ≤ q f + r f -/ linarith
lemma surj {n} {L A : ℕ → ℕ → ℝ} {e : ℝ} (he : 0<e) (p : psd n fun i j=>A i j-if i=j then e else 0)
    (h : ∀ c : ℕ → ℝ, (∀ a<n, ∑ i∈range n, L a i*c i=0) → quad n A c≤0) (t : ℕ → ℝ) :
    ∃ c : ℕ → ℝ, ∀ a<n, ∑ i∈range n, L a i*c i=t a := by
  let M := (Matrix.of fun i j : Fin n=>L i j).mulVecLin
  let E (v : Fin n → ℝ) (i : ℕ) := if h : i<n then v ⟨i,h⟩ else 0
  have k (v a) (ha : a<n) : ∑ i∈range n, L a i*E v i=M v ⟨a,ha⟩ := by
    simp [sum_range,E,M,Matrix.mulVec,dotProduct]
  have : Function.Injective M := (injective_iff_map_eq_zero M).2 fun v hv=>by
    --> v : Fin n → ℝ;  hv : M v = 0  ⊢ v = 0
    have a := (quad_le p (E v)).trans (h (E v) fun a ha=>by rw [k v a ha,hv]; /-> a : ℕ;  ha : a < n  ⊢ 0 ⟨a, ha⟩ = 0 -/ rfl)
    --> a : quad n (fun i j => if i = j then e else 0) (E v) ≤ 0
    rw [quad_diagonal (fun _=>e)] at a
    --> a : ∑ i ∈ range n, e * E v i ^ 2 ≤ 0
    ext i
    --> i : Fin n  ⊢ v i = 0 i
    have := (sum_eq_zero_iff_of_nonneg (fun _ _=>by positivity)).1 (a.antisymm (by positivity)) i (mem_range.2 i.2)
    --> this : e * E v ↑i ^ 2 = 0
    simpa [E,he.ne'] using this
  obtain ⟨v,hv⟩ := LinearMap.injective_iff_surjective.1 this fun i=>t i
  --> v : Fin n → ℝ;  hv : M v = fun i => t ↑i
  exact ⟨E v,fun a ha=>by rw [k v a ha,hv]⟩
lemma dom_form {Q : (Space → ℝ) → (Space → ℝ) → ℝ} {k} (hQ : IsForm Trial Q) (h : IndexLE Trial (fun f=>Q f f) k) (n) {u : ℕ → Space → ℝ} (hu : ∀ i, Trial (u i)) :
    Dom n k (fun f=>Q f f) (fun i=>Q (u i)) fun i j=>Q (u i) (u j) := by
  obtain ⟨l,h⟩ := h
  --> l : (Space → ℝ) →ₗ[ℝ] Fin k → ℝ;  h : ∀ (f : Space → ℝ), Trial f → l f = 0 → 0 ≤ (fun f => Q f f) f
  let E (f) (a : ℕ) := if h : a<k then l f ⟨a,h⟩ else 0
  have key (f) (hf : Trial f) (c : ℕ → ℝ) (H : ∀ a<k, ∑ i∈range n, E (u i) a*c i=E f a) :
      2*∑ i∈range n, c i*Q (u i) f-quad n (fun i j=>Q (u i) (u j)) c≤Q f f := by
    have hw := hQ.1.sum (s:=range n) (fun i _=>hu i) c
    --> hw : Trial (∑ a ∈ range n, c a • u a)
    have := h _ (hQ.closed (-1) _ _ hw hf) (by
      --> ⊢ l (-1 • ∑ a ∈ range n, c a • u a + f) = 0
      ext a; have := H a a.2
      --> a : Fin k;  this : ∑ i ∈ range n, E (u i) ↑a * c i = E f ↑a
      --> ⊢ l (-1 • ∑ a ∈ range n, c a • u a + f) a = 0 a
      simp [E] at this; /-> this : ∑ x ∈ range n, l (u x) a * c x = l f a -/ simp [←this,mul_comm])
    --> this : 0 ≤ (fun f => Q f f) (-1 • ∑ a ∈ range n, c a • u a + f)
    beta_reduce at this
    --> this : 0 ≤ Q (-1 • ∑ a ∈ range n, c a • u a + f) (-1 • ∑ a ∈ range n, c a • u a + f)
    rw [hQ.square hw hf,hQ.expand (fun i _=>hu i),hQ.sum_left (fun i _=>hu i) hf] at this
    --> this : 0 ≤ (-1) ^ 2 * ∑ i ∈ range n, ∑ j ∈ range n, c i * Q (u i) (u j) * c j + 2 * -1 * ∑ a ∈ range n, c a * Q (u a) f + Q f f
    unfold quad; /-> ⊢ 2 * ∑ i ∈ range n, c i * Q (u i) f - ∑ i ∈ range n, ∑ j ∈ range n, c i * (fun i j => Q (u i) (u j)) i j * c j ≤ Q f f -/ linarith
  refine ⟨fun a i=>E (u i) a,fun c H=>?_,fun f hf=>⟨E f,key f hf⟩⟩
  --> c : ℕ → ℝ;  H : ∀ a < k, ∑ i ∈ range n, (fun a i => E (u i) a) a i * c i = 0
  --> ⊢ 0 ≤ quad n (fun i j => Q (u i) (u j)) c
  have := h _ (hQ.1.sum (s:=range n) (fun i _=>hu i) c) (by ext a; /-> a : Fin k  ⊢ l (∑ a ∈ range n, c a • u a) a = 0 a -/ simpa [E,mul_comm] using H a a.2)
  --> this : 0 ≤ (fun f => Q f f) (∑ a ∈ range n, c a • u a)
  beta_reduce at this
  --> this : 0 ≤ Q (∑ a ∈ range n, c a • u a) (∑ a ∈ range n, c a • u a)
  rwa [hQ.expand (fun i _=>hu i)] at this
lemma dom_mat {m k} {A z : ℕ → ℕ → ℝ} (hs : ∀ i j, A i j=A j i) (h : psd m fun p q=> -A p q+∑ a∈range k, z a p*z a q) (n) (y : ℕ → ℕ → ℝ) (l : (Space → ℝ) → ℕ → ℝ) :
    Dom n k (fun f=> -quad m A (l f)) (fun i f=> -∑ p∈range m, (∑ q∈range m, y i q*A q p)*l f p)
      fun i j=> -∑ p∈range m, (∑ q∈range m, y i q*A q p)*y j p := by
  have key (b c : ℕ → ℝ) (H : ∀ a<k, ∑ i∈range n, (∑ p∈range m, z a p*y i p)*c i=∑ p∈range m, z a p*b p) :
      2*∑ i∈range n, c i*(-∑ p∈range m, (∑ q∈range m, y i q*A q p)*b p)-quad n (fun i j=> -∑ p∈range m, (∑ q∈range m, y i q*A q p)*y j p) c≤ -quad m A b := by
    obtain ⟨w,hw⟩ : ∃ w : ℕ → ℝ, w=fun p=>∑ i∈range n, c i*y i p := ⟨_,rfl⟩
    have a := quad_nonneg h fun p=>b p-w p
    --> a : 0 ≤ quad m (fun p q => -A p q + ∑ a ∈ range k, z a p * z a q) fun p => b p - w p
    rw [quad_add,quad_neg,quad_sum,sum_eq_zero] at a
    swap
    --> a : 0 ≤ (-quad m A fun p => b p - w p) + ∑ a ∈ range k, quad m (fun p q => z a p * z a q) fun p => b p - w p
    --> ⊢ ∀ x ∈ range k, (quad m (fun p q => z x p * z x q) fun p => b p - w p) = 0
    · intro a ha
      --> a : ℕ;  ha : a ∈ range k  ⊢ (quad m (fun p q => z a p * z a q) fun p => b p - w p) = 0
      rw [quad_outer]; apply mul_eq_zero_of_left
      --> ⊢ ∑ i ∈ range m, z a i * (b i - w i) = 0
      simp only [mul_sub,sum_sub_distrib,←H a (mem_range.1 ha),hw,mul_sum,sum_mul]
      --> ⊢ ∑ x ∈ range n, ∑ i ∈ range m, z a i * y x i * c x - ∑ x ∈ range m, ∑ i ∈ range n, z a x * (c i * y i x) = 0
      rw [sub_eq_zero,sum_comm]; congr! 2; /-> a✝¹ : x✝¹ ∈ range m;  a✝ : x✝ ∈ range n  ⊢ z a x✝¹ * y x✝ x✝¹ * c x✝ = z a x✝¹ * (c x✝ * y x✝ x✝¹) -/ ring
    --> a : 0 ≤ (-quad m A fun p => b p - w p) + 0
    have e1 : quad m A w=quad n (fun i j=>∑ p∈range m, (∑ q∈range m, y i q*A q p)*y j p) c := by
      rw [hw,quad_conj,quad]; congr! 4; rw [sum_comm]; /-> a✝¹ : x✝¹ ∈ range n;  a✝ : x✝ ∈ range n  ⊢ ∑ y_1 ∈ range m, ∑ x ∈ range m, y x✝¹ x * A x y_1 * y x✝ y_1 = ∑ p ∈ range m, (∑ q ∈ range m, y x✝¹ q * A q p) * y x✝ p -/ simp only [sum_mul]
    have e2 : ∑ i∈range n, c i*(∑ p∈range m, (∑ q∈range m, y i q*A q p)*b p)=∑ p∈range m,∑ q∈range m, b p*A p q*w q := by
      simp only [hw,mul_sum,sum_mul]; rw [sum_comm]; refine sum_congr rfl fun p _=>?_
      --> p : ℕ;  x✝ : p ∈ range m
      --> ⊢ ∑ x ∈ range n, ∑ i ∈ range m, c x * (y x i * A i p * b p) = ∑ x ∈ range m, ∑ i ∈ range n, b p * A p x * (c i * y i x)
      rw [sum_comm]; congr! 2; rw [hs p]; /-> a✝¹ : x✝¹ ∈ range m;  a✝ : x✝ ∈ range n  ⊢ c x✝ * (y x✝ x✝¹ * A x✝¹ p * b p) = b p * A x✝¹ p * (c x✝ * y x✝ x✝¹) -/ ring
    have e3 : ∑ p∈range m,∑ q∈range m, w p*A p q*b q=∑ p∈range m,∑ q∈range m, b p*A p q*w q := by
      rw [sum_comm]; congr! 2; rw [hs]; /-> a✝¹ : x✝¹ ∈ range m;  a✝ : x✝ ∈ range m  ⊢ w x✝ * A x✝¹ x✝ * b x✝¹ = b x✝¹ * A x✝¹ x✝ * w x✝ -/ ring
    simp only [quad_neg,mul_neg,sum_neg_distrib,←e1,e2]
    --> ⊢ -(2 * ∑ p ∈ range m, ∑ q ∈ range m, b p * A p q * w q) - -quad m A w ≤ -quad m A b
    simp only [quad,sub_mul,mul_sub,sum_sub_distrib] at a ⊢; /-> a : 0 ≤ -(∑ x ∈ range m, ∑ x_1 ∈ range m, b x * A x x_1 * b x_1 - ∑ x ∈ range m, ∑ x_1 ∈ range m, w x * A x x_1 * b x_1 - (∑ x ∈ range m, ∑ x_1 ∈ range m, b x * A x x_1 * w x_1 - ∑ x ∈ range m, ∑ x_1 ∈ range m, w x * A x x_1 * w x_1)) + 0  ⊢ … - -∑ i ∈ range m, ∑ j ∈ range m, w i * A i j * w j ≤ -∑ i ∈ range m, ∑ j ∈ range m, b i * A i j * b j -/ linarith
  refine ⟨_,fun c H=>?_,fun f _=>⟨_,key (l f)⟩⟩
  --> c : ℕ → ℝ;  H : ∀ a < k, ∑ i ∈ range n, (∑ p ∈ range m, z a p * y i p) * c i = 0
  --> ⊢ 0 ≤ quad n (fun i j => -∑ p ∈ range m, (∑ q ∈ range m, y i q * A q p) * y j p) c
  have := key 0 c (by simpa using H)
  --> this : 2 * ∑ i ∈ range n, c i * -∑ p ∈ range m, (∑ q ∈ range m, y i q * A q p) * 0 p - quad n (fun i j => -∑ p ∈ range m, (∑ q ∈ range m, y i q * A q p) * y j p) c ≤ -quad m A 0
  simpa [show quad m A 0=0 by simp [quad]] using this
lemma Dom.fin {n q g A} (h : Dom n n q g A) {G : ℕ → Space → ℝ} (hG : ∀ i, Trial (G i)) {m e : ℝ} (hm : 0< m) (he : 0<e)
    (p : psd n fun i j=> -(A i j+m⁻¹ * ∫ x, G i x*G j x)-if i=j then e else 0) {f} (hf : Trial f) (hg : ∀ i, g i f=∫ x, G i x*f x) :
    0≤q f+m*∫ x, f x^2 := by
  obtain ⟨L,a,b⟩ := h
  --> L : ℕ → ℕ → ℝ;  a : ∀ (c : ℕ → ℝ), (∀ a < n, ∑ i ∈ range n, L a i * c i = 0) → 0 ≤ quad n A c
  --> b : ∀ (f : Space → ℝ), Trial f → ∃ t, ∀ (c : ℕ → ℝ), (∀ a < n, ∑ i ∈ range n, L a i * c i = t a) → 2 * ∑ i ∈ range n, c i * g i f - quad n A c ≤ q f
  obtain ⟨t,b⟩ := b f hf
  --> t : ℕ → ℝ
  --> b : ∀ (c : ℕ → ℝ), (∀ a < n, ∑ i ∈ range n, L a i * c i = t a) → 2 * ∑ i ∈ range n, c i * g i f - quad n A c ≤ q f
  have pos (f : Space → ℝ) (_ : MemLp f 2) : 0≤∫ x, f x*f x := integral_nonneg fun _=>mul_self_nonneg _
  obtain ⟨c,hc⟩ := surj (L:=L) he p (fun c H=>by
    --> c : ℕ → ℝ;  H : ∀ a < n, ∑ i ∈ range n, L a i * c i = 0
    --> ⊢ quad n (fun i j => -(A i j + m⁻¹ * ∫ (x : Space), G i x * G j x)) c ≤ 0
    have := quad_nonneg (isForm_overlap.gram (n:=n) pos fun i _=>(hG i).memLp) c
    --> this : 0 ≤ quad n (fun i j => ∫ (x : Space), G i x * G j x) c
    have := a c H
    --> this : 0 ≤ quad n A c
    rw [quad_neg,quad_add,quad_mul,neg_nonpos]; positivity) t
  --> c : ℕ → ℝ;  hc : ∀ a < n, ∑ i ∈ range n, L a i * c i = t a
  have b := b c hc
  --> b : 2 * ∑ i ∈ range n, c i * g i f - quad n A c ≤ q f
  have p := quad_le p c
  --> p : quad n (fun i j => if i = j then e else 0) c ≤ quad n (fun i j => …) c
  rw [quad_neg,quad_add,quad_mul,quad_diagonal fun _=>e] at p
  --> p : ∑ i ∈ range n, e * c i ^ 2 ≤ -(quad n A c + m⁻¹ * quad n (fun i j => ∫ (x : Space), G i x * G j x) c)
  have z : 0≤∑ i∈range n, e*c i^2 := by positivity
  have r := isForm_overlap.projection (n:=n) pos (fun i _=>(hG i).memLp) (show Trial fun x=>m* -f x by fun_prop).memLp c
  --> r : (2 * ∑ i ∈ range n, c i * ∫ (x : Space), G i x * (fun x => m * -f x) x) - quad n (fun i j => ∫ (x : Space), G i x * G j x) c ≤ ∫ (x : Space), (fun x => m * -f x) x * (fun x => m * -f x) x
  simp only [mul_left_comm _ m,mul_assoc,mul_neg,neg_mul,neg_neg,integral_neg,sum_neg_distrib,integral_const_mul,←mul_sum,←hg] at r
  --> r : -(m * (2 * ∑ i ∈ range n, c i * g i f)) - … ≤ m * (m * ∫ (a : Space), f a * f a)
  have r := mul_le_mul_of_nonneg_left r (inv_pos.2 hm).le
  --> r : m⁻¹ * (… - …) ≤ m⁻¹ * (m * (m * ∫ (a : Space), f a * f a))
  simp only [mul_neg,mul_sub,inv_mul_cancel_left₀ hm.ne',←sq] at r
  --> r : -(2 * ∑ i ∈ range n, c i * g i f) - m⁻¹ * … ≤ m * ∫ (a : Space), f a ^ 2
  linarith
end W
end
end

-- Module One
def One.Facts : Prop :=
  (∀ «i» : ℕ, «i» < (Numerics.«nB») → (((Numerics.«cl» (Numerics.«mi» «i»)) = (Numerics.«cl» «i»)) ∧ (((Numerics.«gx» (Numerics.«mi» «i»)) = (Numerics.«gx» «i»)) ∧ (((Numerics.«gy» (Numerics.«mi» «i»)) = (Numerics.«gy» «i»)) ∧ ((Numerics.«gz» (Numerics.«mi» «i»)) = … (the rest restates the numerics in Lean)
section
noncomputable section
open QM Finset Numerics
namespace W
def VV (a : ℕ) (x : Space) := ∑ u∈range (nv a), vc a u*gs (ve (vi a u)) (pt (vx a u) (vy a u) 0) x
lemma vep (u) : 0≤ve u := abs_nonneg _
@[fun_prop] lemma gsv (u A) : Tempered (gs (ve u) A) := gs_s (vep u) A
@[fun_prop] lemma VVt (a) : Tempered (VV a) := by unfold VV; /-> ⊢ Tempered fun x => ∑ u ∈ range (nv a), vc a u * gs (ve (vi a u)) (pt (vx a u) (vy a u) 0) x -/ fun_prop
lemma symsum {f : ℕ → ℕ → ℝ} (h : ∀ i j, f i j=f j i) (n) : ∑ u∈range n, (2*∑ v∈range u, f u v+f u u)=∑ u∈range n,∑ v∈range n, f u v := by
  induction n with
  | zero => simp
  | succ n ih => rw [sum_range_succ,ih]; simp only [sum_range_succ,sum_add_distrib,h n]; ring
lemma vv0e (a b i j) : vv0 a b i j=∫ x, VV a x*VV b x*(bs i x*bs j x) := by
  let f (u v) := ∫ x, vc a u*gs (ve (vi a u)) (pt (vx a u) (vy a u) 0) x*(vc b v*gs (ve (vi b v)) (pt (vx b v) (vy b v) 0) x)*(bs i x*bs j x)
  have e (u v) : kk i j*(wk a b u v*(Real.exp (wr (cl i) (cl j) (vi a u) (vi b v)*((px i j-wx a b u v)*(px i j-wx a b u v)+(py i j-wy a b u v)*(py i j-wy a b u v)+pz i j^2))*wv (cl i) (cl j) (vi a u) (vi b v)))=f u v := by
    trans kk i j*(wk a b u v*∫ x, gs (al i+al j) (pt (px i j) (py i j) (pz i j)) x*gs (ve (vi a u)+ve (vi b v)) (pt (wx a b u v) (wy a b u v) 0) x)
    --> ⊢ … = kk i j * (wk a b u v * ∫ (x : Space), gs (al i + al j) (pt (px i j) (py i j) (pz i j)) x * gs (ve (vi a u) + ve (vi b v)) (pt (wx a b u v) (wy a b u v) 0) x)
    · rw [gs_ov (alp2 i j) (add_nonneg (vep _) (vep _)),pt_d]; /-> ⊢ … = kk i j * (wk a b u v * ovf (al i + al j) (ve (vi a u) + ve (vi b v)) (d2 (px i j) (py i j) (pz i j) (wx a b u v) (wy a b u v) 0)) -/ simp only [ovf,d2,sq,sub_zero,wr,wv,al]
    --> ⊢ kk i j * (wk a b u v * ∫ (x : Space), gs (al i + al j) (pt (px i j) (py i j) (pz i j)) x * gs (ve (vi a u) + ve (vi b v)) (pt (wx a b u v) (wy a b u v) 0) x) = f u v
    simp only [←integral_const_mul,f]; congr 1; ext x
    --> x : Space
    --> ⊢ kk i j * (wk a b u v * (… * …)) = vc a u * gs (ve (vi a u)) (pt (vx a u) (vy a u) 0) x * (vc b v * gs (ve (vi b v)) (pt (vx b v) (vy b v) 0) x) * (bs i x * bs j x)
    have z (a b) : mid a 0 b 0=0 := by simp [mid]
    rw [mul_mul_mul_comm (vc a u),gs_mul (vep _) (vep _),bs_mul,z,wk,wx,wy]; ring
  trans ∑ u∈range (nv a),∑ v∈range (nv b), f u v
  --> ⊢ vv0 a b i j = ∑ u ∈ range (nv a), ∑ v ∈ range (nv b), f u v
  · simp only [vv0,vF]; split_ifs with h
    --> h : a = b  ⊢ (long)
    · subst h
      --> e : ∀ (u v : ℕ), kk i j * (wk a a u v * (Real.exp (wr (cl i) (cl j) (vi a u) (vi a v) * ((px i j - wx a a u v) * (px i j - wx a a u v) + (py i j - wy a a u v) * (py i j - wy a a u v) + pz i j ^ 2)) * wv (cl i) (cl j) (vi a u) (vi a v))) = f u v
      --> ⊢ (long)
      rw [←symsum (f:=f) (fun u v=>by simp only [f]; congr 1; ext x; ring),mul_sum]
      sc u hu; rw [mul_add,mul_left_comm,mul_sum]; /-> u : ℕ;  hu : u < nv a  ⊢ (long) -/ simp only [e]
    --> h : ¬a = b
    --> ⊢ kk i j * ∑ x ∈ range (nv a), ∑ x_1 ∈ range (nv b), wk a b x x_1 * (Real.exp (wr (cl i) (cl j) (vi a x) (vi b x_1) * ((px i j - wx a b x x_1) * (px i j - wx a b x x_1) + (py i j - wy a b x x_1) * (py i j - wy a b x x_1) + pz i j ^ 2)) * wv (cl i) (cl j) (vi a x) (vi b x_1)) = …
    · simp only [mul_sum,e]
  --> ⊢ ∑ u ∈ range (nv a), ∑ v ∈ range (nv b), f u v = ∫ (x : Space), VV a x * VV b x * (bs i x * bs j x)
  simp only [VV,sum_mul_sum]; simp only [sum_mul]
  --> ⊢ … = ∫ (x : Space), ∑ x_1 ∈ range (nv a), ∑ i_1 ∈ range (nv b), vc a x_1 * gs (ve (vi a x_1)) (pt (vx a x_1) (vy a x_1) 0) x * (vc b i_1 * gs (ve (vi b i_1)) (pt (vx b i_1) (vy b i_1) 0) x) * (bs i x * bs j x)
  simp (disch := fun_prop) only [integral_finsetSum,f]
lemma vv2e (F : One.Facts) (a b i j) : vv2 a b i j=vv0 a b i j := by
  unfold vv2; split_ifs with h k
  --> h : need a b i j = 1  ⊢ vv1 i j a b = vv0 a b i j
  · simp [vv1,h]
  --> h : ¬need a b i j = 1;  k : i < nB ∧ j < nB ∧ need a b (mi i) (mi j) = 1
  --> ⊢ vv1 (mi i) (mi j) a b = vv0 a b i j
  · obtain ⟨a1,a2,a3,a4⟩ := F.1 i k.1; obtain ⟨b1,b2,b3,b4⟩ := F.1 j k.2.1
    --> a1 : cl (mi i) = cl i;  a2 : gx (mi i) = gx i;  a3 : gy (mi i) = gy i;  a4 : gz (mi i) = -gz i
    --> b1 : cl (mi j) = cl j;  b2 : gx (mi j) = gx j;  b3 : gy (mi j) = gy j;  b4 : gz (mi j) = -gz j
    have z (a b x y) : mid a (-x) b (-y)^2=mid a x b y^2 := by unfold mid; /-> ⊢ (if 0 < a + b then (a * -x + b * -y) / (a + b) else -x) ^ 2 = (if 0 < a + b then (a * x + b * y) / (a + b) else x) ^ 2 -/ split_ifs <;> ring
    have w (x y : ℝ) : (-x- -y)^2=(x-y)^2 := by ring
    simp only [vv1,k.2.2,if_true,vv0,kk,dij,px,py,pz,al,a1,a2,a3,a4,b1,b2,b3,b4,z,d2,w]
  --> h : ¬need a b i j = 1;  k : ¬(i < nB ∧ j < nB ∧ need a b (mi i) (mi j) = 1)
  --> ⊢ vv0 a b i j = vv0 a b i j
  · rfl
def Op (a i : ℕ) (x : Space) := th a*tb i x+VV a x*bs i x
@[fun_prop] lemma Opt (a i) : Trial (Op a i) := by unfold Op; /-> ⊢ Trial fun x => th a * tb i x + VV a x * bs i x -/ fun_prop
lemma tve (a i j) : tv a i j=∫ x, tb i x*(VV a x*bs j x) := by
  simp only [VV,sum_mul,mul_sum]; rw [integral_finsetSum _ (fun _ _=>by fun_prop),tv]; sc u hu
  --> u : ℕ;  hu : u < nv a
  --> ⊢ tk a j u * kif (al i) (ve (vi a u) + al j) (d2 (gx i) (gy i) (gz i) (tx a j u) (ty a j u) (tz a j u)) = ∫ (a_1 : Space), tb i a_1 * (vc a u * gs (ve (vi a u)) (pt (vx a u) (vy a u) 0) a_1 * bs j a_1)
  rw [←pt_d,←(tg_ov (alp i) (add_pos_of_nonneg_of_pos (vep _) (alp j)) _ _).1,←integral_const_mul]
  --> ⊢ ∫ (a_1 : Space), tk a j u * (tg (al i) (pt (gx i) (gy i) (gz i)) a_1 * gs (ve (vi a u) + al j) (pt (tx a j u) (ty a j u) (tz a j u)) a_1) = …
  congr 1; ext x; rw [mul_assoc (vc a u),bs,gs_mul (vep _) (alp j).le,tk,tx,ty,tz,tb]; ring
lemma gre (F : One.Facts) (a b i j) : gr a b i j=∫ x, Op a i x*Op b j x := by
  have t : ttf (al i) (al j) (dij i j)=∫ x, tb i x*tb j x := by
    unfold tb; rw [(tg_ov (alp i) (alp j) _ _).2,pt_d]; /-> ⊢ ttf (al i) (al j) (dij i j) = ttf (al i) (al j) (d2 (gx i) (gy i) (gz i) (gx j) (gy j) (gz j)) -/ rfl
  rw [gr,vv2e F,mm (f:=vv0 a b) (fun i j=>by simp only [vv0e,mul_comm (bs i _)]),vv0e,tve,tve,t]
  --> ⊢ (((th a * th b * ∫ (x : Space), tb i x * tb j x) + th a * ∫ (x : Space), tb i x * (VV b x * bs j x)) + th b * ∫ (x : Space), tb j x * (VV a x * bs i x)) + ∫ (x : Space), VV a x * VV b x * (bs i x * bs j x) = ∫ (x : Space), Op a i x * Op b j x
  simp (disch := fun_prop) only [←integral_const_mul,←integral_add]
  --> ⊢ ∫ (a_1 : Space), th a * th b * (tb i a_1 * tb j a_1) + th a * (tb i a_1 * (VV b a_1 * bs j a_1)) + th b * (tb j a_1 * (VV a a_1 * bs i a_1)) + VV a a_1 * VV b a_1 * (bs i a_1 * bs j a_1) = ∫ (x : Space), Op a i x * Op b j x
  congr 1; ext x; unfold Op; /-> x : Space  ⊢ th a * th b * (tb i x * tb j x) + th a * (tb i x * (VV b x * bs j x)) + th b * (tb j x * (VV a x * bs i x)) + VV a x * VV b x * (bs i x * bs j x) = (th a * tb i x + VV a x * bs i x) * (th b * tb j x + VV b x * bs j x) -/ ring
lemma Op4 (F : One.Facts) (i x) : Op 4 i x=bs i x := by
  obtain ⟨a,b,c,d,-⟩ := F.2.1
  --> a : th 4 = 0;  b : nv 4 = 1;  c : vc 4 0 = 1;  d : ver 0 = 0
  simp [Op,VV,a,b,c,d,ve,vi,gs]
def QQ (a : ℕ) (f g : Space → ℝ) := th a*form₁ (fun _=>0) f g+∫ x, VV a x*(f x*g x)
lemma QQf (a) : IsForm Trial (QQ a) := ((isL2Form_form₁ (v:=fun _=>0) (by fun_prop)).1.mul _).add (isForm_potential (by fun_prop))
def uu (a k : ℕ) : Space → ℝ := ∑ i∈range nB, ou a k i • bs i
lemma uut (a k) : Trial (uu a k) := isSubspace_trial.sum (fun i _=>bs_t i) _
def Ou (a k : ℕ) (x : Space) := ∑ i∈range (oln a), ow a k i*Op a (oof a+i) x
@[fun_prop] lemma Out (a k) : Trial (Ou a k) := by unfold Ou; /-> ⊢ Trial fun x => ∑ i ∈ range (oln a), ow a k i * Op a (oof a + i) x -/ fun_prop
def ph : ℕ → Space → ℝ := combine 119 (fun i=>bs (nB+i)) pC
@[fun_prop] lemma pht (p) : Trial (ph p) := by unfold ph combine; /-> ⊢ Trial fun y => ∑ p_1 ∈ range 119, pC p p_1 * (fun i => bs (nB + i)) p_1 y -/ fun_prop
lemma QQu {a} (h : a<4) (k) {f} (hf : Trial f) : QQ a (uu a k) f=∫ x, Ou a k x*f x := by
  rw [uu,(QQf a).sum_left (fun i _=>bs_t i) hf]
  --> ⊢ ∑ a_1 ∈ range nB, ou a k a_1 * QQ a (bs a_1) f = ∫ (x : Space), Ou a k x * f x
  simp only [Ou,oln,ow,oof,if_neg h.ne,zero_add,sum_mul,mul_assoc]
  --> ⊢ … = ∫ (x : Space), ∑ x_1 ∈ range nB, ou a k x_1 * (Op a x_1 x * f x)
  rw [integral_finsetSum _ (fun _ _=>by fun_prop)]; sc i hi
  --> i : ℕ;  hi : i < nB  ⊢ ou a k i * QQ a (bs i) f = ∫ (a_1 : Space), ou a k i * (Op a i a_1 * f a_1)
  rw [QQ,bs_green i (by fun_prop) hf]
  --> ⊢ ou a k i * (th a * ((∫ (x : Space), tb i x * f x) + ∫ (x : Space), 0 * (bs i x * f x)) + ∫ (x : Space), VV a x * (bs i x * f x)) = …
  simp (disch := fun_prop) only [Op,add_mul,mul_assoc,integral_const_mul,integral_add,zero_mul,integral_zero,add_zero]
lemma oTe (F : One.Facts) (k l) : ∑ a∈range 5,∑ i∈range (oln a), ow a k i*oT l a i =
    ∑ a∈range 4, QQ a (uu a k) (uu a l)+mass⁻¹*∑ a∈range 5,∑ b∈range (a+1), (2-dl a b)*∫ x, Ou a k x*Ou b l x := by
  have e (a b) (h : b≤a) : ∑ i∈range (oln a),∑ j∈range (oln b), ow a k i*(oK a b i j*ow b l j) =
      (2-dl a b)/mass*(∫ x, Ou a k x*Ou b l x)+if a=b ∧ a<4 then QQ a (uu a k) (uu a l) else 0 := by
    unfold Ou; rw [integral_sum_mul_sum _ _ _ _ (fun _ _ _ _=>by fun_prop)]
    --> ⊢ … = (2 - dl a b) / mass * ∑ i ∈ range (oln a), ∑ j ∈ range (oln b), (ow a k i * ∫ (x : Space), Op a (oof a + i) x * Op b (oof b + j) x) * ow b l j + …
    split_ifs with H
    --> H : a = b ∧ a < 4  ⊢ … = … + QQ a (uu a k) (uu a l)
    · obtain ⟨rfl,H⟩ := H
      --> H : a < 4;  h : a ≤ a
      --> ⊢ ∑ i ∈ range (oln a), ∑ j ∈ range (oln a), ow a k i * (oK a a i j * ow a l j) = (2 - dl a a) / mass * ∑ i ∈ range (oln a), ∑ j ∈ range (oln a), (ow a k i * ∫ (x : Space), Op a (oof a + i) x * Op a (oof a + j) x) * ow a l j + QQ a (uu a k) (uu a l)
      rw [(QQf a).symm _ _ (uut ..) (uut ..),QQu H _ (uut ..)]
      --> ⊢ … = … + ∫ (x : Space), Ou a l x * uu a k x
      simp only [mul_comm (Ou a l _)]
      --> ⊢ … = … + ∫ (x : Space), uu a k x * Ou a l x
      simp only [uu,Ou,Finset.sum_apply,Pi.smul_apply,smul_eq_mul]
      --> ⊢ … = … + ∫ (x : Space), (∑ x_1 ∈ range nB, ou a k x_1 * bs x_1 x) * ∑ i ∈ range (oln a), ow a l i * Op a (oof a + i) x
      rw [integral_sum_mul_sum _ _ _ _ (fun _ _ _ _=>by fun_prop)]
      --> ⊢ … = … + ∑ i ∈ range nB, ∑ j ∈ range (oln a), (ou a k i * ∫ (x : Space), bs i x * Op a (oof a + j) x) * ow a l j
      simp only [oln,if_neg H.ne,mul_sum,←sum_add_distrib]; sc i hi; sc j hj
      --> i : ℕ;  hi : i < nB;  j : ℕ;  hj : j < nB
      --> ⊢ ow a k i * (oK a a i j * ow a l j) = (2 - dl a a) / mass * (… * ow a l j) + …
      simp [oK,oln,oof,ow,H,H.ne,hi,hj,gre F,Op4 F]; /-> ⊢ ou a k i * ((((2 - dl a a) / mass * ∫ (x : Space), Op a i x * Op a j x) + ∫ (x : Space), bs i x * Op a j x) * ou a l j) = (2 - dl a a) / mass * ((ou a k i * ∫ (x : Space), Op a i x * Op a j x) * ou a l j) + (ou a k i * ∫ (x : Space), bs i x * Op a j x) * ou a l j -/ ring
    --> H : ¬(a = b ∧ a < 4)
    --> ⊢ ∑ i ∈ range (oln a), ∑ j ∈ range (oln b), ow a k i * (oK a b i j * ow b l j) = (2 - dl a b) / mass * ∑ i ∈ range (oln a), ∑ j ∈ range (oln b), (ow a k i * ∫ (x : Space), Op a (oof a + i) x * Op b (oof b + j) x) * ow b l j + 0
    · simp only [mul_sum,add_zero]; sc i hi; sc j hj
      --> i : ℕ;  hi : i < oln a;  j : ℕ;  hj : j < oln b
      --> ⊢ ow a k i * (oK a b i j * ow b l j) = (2 - dl a b) / mass * (… * ow b l j)
      rw [oK,if_pos ⟨h,hi,hj⟩,if_neg H,gre F]; /-> ⊢ ow a k i * ((((2 - dl a b) / mass * …) + 0) * ow b l j) = (2 - dl a b) / mass * ((ow a k i * ∫ (x : Space), Op a (oof a + i) x * Op b (oof b + j) x) * ow b l j) -/ ring
  have e2 (a) : ∑ i∈range (oln a), ow a k i*oT l a i=∑ b∈range (a+1), ((2-dl a b)/mass*(∫ x, Ou a k x*Ou b l x)+if a=b ∧ a<4 then QQ a (uu a k) (uu a l) else 0) := by
    rw [←sum_congr rfl fun b hb=>e a b (mem_range_succ_iff.1 hb),sum_comm]; sc i hi
    --> i : ℕ;  hi : i < oln a
    --> ⊢ ow a k i * oT l a i = ∑ x ∈ range a.succ, ∑ j ∈ range (oln x), ow a k i * (oK a x i j * ow x l j)
    simp only [oT,oH,if_pos hi,mul_sum]
  simp only [e2]; simp [sum_range_succ,dl]; ring
lemma one0 (F : One.Facts) (I : ∀ a<3, IndexLE Trial (fun f=>QQ a f f) 140) (J : IndexLE Trial (fun f=>QQ 3 f f) 0) {f} (hf : Trial f) :
    0≤QQ 0 f f+QQ 1 f f+QQ 2 f f+QQ 3 f f+ -quad 64 oms (fun p=>∫ x, ph p x*f x)+mass*∫ x, f x^2 := by
  have d (a h) := dom_form (QQf a) (I a h) 466 (uut a)
  --> d : ∀ a < 3, Dom 466 140 (fun f => QQ a f f) (fun i => QQ a (uu a i)) fun i j => QQ a (uu a i) (uu a j)
  have D := ((((d 0 (by omega)).add (d 1 (by omega))).add (d 2 (by omega))).add (dom_form (QQf 3) J 466 (uut 3))).add
    (dom_mat (A:=oms) (fun i j=>by simp only [oms,max_comm,min_comm]) F.2.2.1 466 oy fun f p=>∫ x, ph p x*f x)
  refine Dom.fin (n:=466) D (G:=fun k x=>∑ a∈range 5, Ou a k x) (fun _=>by fun_prop) F.2.1.2.2.2.2.1 (e:=0.000000000001) (by norm_num) (fun c=>?_) hf fun k=>?_
  --> c : ℕ → ℝ
  · have p := quad_nonneg F.2.2.2.1 c
    --> p : 0 ≤ quad 466 (fun k l => ∑ p ∈ range 64, omy k p * oy l p - ∑ a ∈ range 5, ∑ i ∈ range (oln a), ow a k i * oT l a i - if k = l then 1e-12 else 0) c
    change 0≤quad _ _ c
    --> ⊢ 0 ≤ quad 466 … c
    have s := symsum (f:=fun a b=>quad 466 (fun k l=>∫ x, Ou a k x*Ou b l x) c) (fun a b=>by rw [←quad_transpose]; simp only [mul_comm]) 5
    --> s : ∑ u ∈ range 5, (2 * ∑ v ∈ range u, quad 466 (fun k l => ∫ (x : Space), Ou u k x * Ou v l x) c + quad 466 (fun k l => ∫ (x : Space), Ou u k x * Ou u l x) c) = ∑ u ∈ range 5, ∑ v ∈ range 5, quad 466 (fun k l => ∫ (x : Space), Ou u k x * Ou v l x) c
    simp only [oTe F,omy] at p
    --> p : 0 ≤ quad 466 (fun k l => ∑ p ∈ range 64, (∑ q ∈ range 64, oy k q * oms q p) * oy l p - (∑ a ∈ range 4, QQ a (uu a k) (uu a l) + mass⁻¹ * ∑ a ∈ range 5, ∑ b ∈ range (a + 1), (2 - dl a b) * ∫ (x : Space), Ou a k x * Ou b l x) - if k = l then 1e-12 else 0) c
    simp (disch := fun_prop) only [sum_mul_sum,integral_finsetSum]
    --> ⊢ 0 ≤ quad 466 (fun i j => -(… + mass⁻¹ * ∑ x ∈ range 5, ∑ i_1 ∈ range 5, ∫ (a : Space), Ou x i a * Ou i_1 j a) - if i = j then 1e-12 else 0) c
    simp only [quad_sub,quad_neg,quad_add,quad_mul,quad_sum (range 5),quad_sum (range 4)] at p ⊢
    --> p : 0 ≤ quad 466 (fun i j => ∑ p ∈ range 64, (∑ q ∈ range 64, oy i q * oms q p) * oy j p) c - (∑ a ∈ range 4, quad 466 (fun i j => QQ a (uu a i) (uu a j)) c + mass⁻¹ * ∑ a ∈ range 5, quad 466 (fun i j => ∑ b ∈ range (a + 1), (2 - dl a b) * ∫ (x : Space), Ou a i x * Ou b j x) c) - quad 466 (fun i j => if i = j then 1e-12 else 0) c
    --> ⊢ 0 ≤ -(quad 466 (fun i j => QQ 0 (uu 0 i) (uu 0 j)) c + quad 466 (fun i j => QQ 1 (uu 1 i) (uu 1 j)) c + quad 466 (fun i j => QQ 2 (uu 2 i) (uu 2 j)) c + quad 466 (fun i j => QQ 3 (uu 3 i) (uu 3 j)) c + -quad 466 (fun i j => …) c + mass⁻¹ * ∑ x ∈ range 5, ∑ a ∈ range 5, quad 466 (fun i j => ∫ (a_1 : Space), Ou x i a_1 * Ou a j a_1) c) - quad 466 (fun i j => if i = j then 1e-12 else 0) c
    rw [←s]
    --> ⊢ 0 ≤ -(… + mass⁻¹ * ∑ u ∈ range 5, (2 * ∑ v ∈ range u, quad 466 (fun k l => ∫ (x : Space), Ou u k x * Ou v l x) c + quad 466 (fun k l => ∫ (x : Space), Ou u k x * Ou u l x) c)) - …
    simp only [quad_sum,quad_mul] at p ⊢
    --> p : 0 ≤ ∑ a ∈ range 64, quad 466 (fun i j => (∑ q ∈ range 64, oy i q * oms q a) * oy j a) c - (… + mass⁻¹ * ∑ x ∈ range 5, ∑ x_1 ∈ range (x + 1), (2 - dl x x_1) * quad 466 (fun i j => ∫ (x_2 : Space), Ou x i x_2 * Ou x_1 j x_2) c) - …
    --> ⊢ 0 ≤ -(… + -∑ a ∈ range 64, quad 466 (fun i j => (∑ q ∈ range 64, oy i q * oms q a) * oy j a) c + …) - …
    simp only [sum_range_succ _ 4,sum_range_succ _ 3,sum_range_succ _ 2,sum_range_succ _ 1,sum_range_succ _ 0,sum_range_zero,Nat.reduceAdd,dl,Nat.reduceEqDiff,if_true,if_false] at p ⊢
    linarith
  --> k : ℕ
  --> ⊢ QQ 0 (uu 0 k) f + QQ 1 (uu 1 k) f + QQ 2 (uu 2 k) f + QQ 3 (uu 3 k) f + -∑ p ∈ range 64, (∑ q ∈ range 64, oy k q * oms q p) * ∫ (x : Space), ph p x * f x = ∫ (x : Space), (∑ a ∈ range 5, Ou a k x) * f x
  · simp (disch := fun_prop) only [sum_mul (range 5),integral_finsetSum]
    --> ⊢ … = ∑ i ∈ range 5, ∫ (a : Space), Ou i k a * f a
    rw [sum_range_succ _ 4,←sum_congr rfl fun a ha=>QQu (mem_range.1 ha) k hf]
    --> ⊢ … = ∑ a ∈ range 4, QQ a (uu a k) f + ∫ (a : Space), Ou 4 k a * f a
    congr 1
    --> ⊢ QQ 0 (uu 0 k) f + QQ 1 (uu 1 k) f + QQ 2 (uu 2 k) f + QQ 3 (uu 3 k) f = ∑ a ∈ range 4, QQ a (uu a k) f
    · simp [sum_range_succ]
    --> ⊢ … = ∫ (a : Space), Ou 4 k a * f a
    have this (x) : Ou 4 k x= -∑ p∈range 64, omy k p*ph p x := by
      simp only [ph,combine,mul_sum]; rw [sum_comm,←sum_neg_distrib]
      --> ⊢ Ou 4 k x = ∑ x_1 ∈ range 119, -∑ x_2 ∈ range 64, omy k x_2 * (pC x_2 x_1 * bs (nB + x_1) x)
      simp only [Ou,oln,if_true]; sc i hi; /-> i : ℕ;  hi : i < 119  ⊢ ow 4 k i * Op 4 (oof 4 + i) x = -∑ x_1 ∈ range 64, omy k x_1 * (pC x_1 i * bs (nB + i) x) -/ simp [ow,hi,Op4 F,oof,sum_mul,mul_assoc]
    change -∑ p∈range 64, omy k p*_=_
    --> ⊢ -∑ p ∈ range 64, omy k p * ∫ (x : Space), ph p x * f x = ∫ (a : Space), Ou 4 k a * f a
    simp (disch := fun_prop) only [this,neg_mul,integral_neg,sum_mul,mul_assoc,integral_finsetSum,integral_const_mul]
end W
end
end

-- Module Pw
def Pw.Facts : Prop :=
  (((0 : ℕ) < (Numerics.«nM»)) ∧ (((Numerics.«me» (0 : ℕ)) = (0 : ℝ)) ∧ (((Numerics.«me» (Numerics.«nM»)) = (0 : ℝ)) ∧ (((0 : ℝ) < (Numerics.«kap»)) ∧ ((∀ «a» : ℕ, «a» < (4 : ℕ) → ((0 : ℝ) < (Numerics.«th» «a»))) ∧ ((∀ «u» : ℕ, «u» < (Numerics.«nv» (3 : ℕ)) → ((0 : ℝ) ≤ … (the rest restates the numerics in Lean)
section
noncomputable section
open QM Finset Numerics
namespace W
lemma glm (c) {a} (h : 0≤a) {r} : Minorant r 4 (fun x=>c*Real.exp (-a*x^2)) (gl c a) := by
  unfold gl; by_cases k : a=0
  --> k : a = 0
  --> ⊢ Minorant r 4 … fun r s k => if a = 0 then if k = 0 then c else 0 else qm_below_gaussian c a 4 r s k
  · intro r R x _ _ _ _ _; /-> R x : ℝ;  a✝⁴ : 0 ≤ r✝;  a✝³ : r✝ ≤ r;  a✝² : 0 < x;  a✝¹ : r ≤ x;  a✝ : r < R → x ≤ R  ⊢ ∑ k ∈ range (4 + 1), (fun r s k => …) r R k * (if r < R then (x ^ 2 - r ^ 2) / (R ^ 2 - r ^ 2) else 0) ^ k ≤ (fun x => c * Real.exp (-a * x ^ 2)) x -/ simp [k,sum_range_succ]
  --> k : ¬a = 0
  --> ⊢ Minorant r 4 … fun r s k => if a = 0 then if k = 0 then c else 0 else qm_below_gaussian c a 4 r s k
  · simp only [if_neg k]; /-> ⊢ Minorant r 4 (fun x => c * Real.exp (-a * x ^ 2)) fun r s k => qm_below_gaussian c a 4 r s k -/ exact minorant_gaussian c h
def RR (r : ℝ) := ∑ u∈range 15, rc u*Real.exp (-rex u*r^2)
lemma rexp0 (u) : 0≤rex u := abs_nonneg _
lemma RRp (F : Pw.Facts) {r} (h : 0<r) : 0.0001≤RR r :=
  Minorant.le (g:=me) (.sum fun u _=>glm (rc u) (rexp0 u)) F.2.2.2.1 F.1.1 F.1.2.1.ge h (F.1.2.1.le.trans h.le) (.inl F.1.2.2.1)
lemma RRl (F : Pw.Facts) {r} (h : 0<r) : (RR r)⁻¹≤1/r+0.004-0.175*Real.exp (-0.01*r^2) := by
  obtain ⟨n0,m0,m1,-,-,-,-,mp⟩ := F.1
  --> n0 : 0 < nM;  m0 : me 0 = 0;  m1 : me nM = 0;  mp : ∀ i < nM, 0 ≤ me i
  obtain ⟨i,hi,a,b⟩ : ∃ i<nM, me i≤r ∧ (me i< me (i+1) → r≤ me (i+1)) := by
    by_contra! H
    --> H : ∀ i < nM, me i ≤ r → me i < me (i + 1) ∧ me (i + 1) < r  ⊢ False
    have k (i) : i≤nM → me i≤r := by
      induction i with
      --> ⊢ 0 ≤ nM → me 0 ≤ r
      | zero => intro _; /-> a✝ : 0 ≤ nM -/ linarith
      --> ih : i ≤ nM → me i ≤ r  ⊢ i + 1 ≤ nM → me (i + 1) ≤ r
      | succ i ih => exact fun h=>(H i h (ih (by omega))).2.le
    have := (H (nM-1) (by omega) (k _ (by omega))).1
    --> this : me (nM - 1) < me (nM - 1 + 1)
    rw [Nat.sub_add_cancel n0,m1] at this; /-> this : me (nM - 1) < 0 -/ linarith [mp (nM-1) (by omega)]
  have p : 0<rho i := lt_max_of_lt_right (by norm_num)
  have R : 0<RR r := by linarith [RRp F h]
  have M : Minorant 0 4 _ (pw3 i) := Minorant.sum (J:=15) fun u _=>((glm (Real.exp 0.5/rho i*rc u) (a:=1/(2*rho i^2)+rex u) (add_nonneg (by positivity) (rexp0 u))).add (glm (0.004*rc u) (rexp0 u))).add (glm (-0.175*rc u) (a:=0.01+rex u) (add_nonneg (by positivity) (rexp0 u)))
  --> M : Minorant 0 4 (fun x => ∑ j ∈ range 15, (Real.exp 0.5 / rho i * rc j * Real.exp (-(1 / (2 * rho i ^ 2) + rex j) * x ^ 2) + 4e-3 * rc j * Real.exp (-rex j * x ^ 2) + -0.175 * rc j * Real.exp (-(1e-2 + rex j) * x ^ 2))) (pw3 i)
  have k : 1≤(Real.exp 0.5*Real.exp (-(1/(2*rho i^2))*r^2)/rho i+0.004-0.175*Real.exp (-0.01*r^2))*RR r := by
    refine ((F.2.2.2.2.1 i hi).trans (M.le_on_cell le_rfl (mp i hi) h a b)).trans_eq ?_
    --> ⊢ ∑ j ∈ range 15, (Real.exp 0.5 / rho i * rc j * Real.exp (-(1 / (2 * rho i ^ 2) + rex j) * r ^ 2) + 4e-3 * rc j * Real.exp (-rex j * r ^ 2) + -0.175 * rc j * Real.exp (-(1e-2 + rex j) * r ^ 2)) = …
    rw [RR,mul_sum]; sc u hu; simp only [neg_add,add_mul,Real.exp_add]; /-> u : ℕ;  hu : u < 15  ⊢ Real.exp 0.5 / rho i * rc u * (… * Real.exp (-rex u * r ^ 2)) + 4e-3 * rc u * Real.exp (-rex u * r ^ 2) + -0.175 * rc u * (Real.exp (-1e-2 * r ^ 2) * Real.exp (-rex u * r ^ 2)) = (Real.exp 0.5 * Real.exp (-(1 / (2 * rho i ^ 2)) * r ^ 2) / rho i + 4e-3 - 0.175 * Real.exp (-1e-2 * r ^ 2)) * (rc u * Real.exp (-rex u * r ^ 2)) -/ ring
  refine ((inv_le_iff_one_le_mul₀ R).2 k).trans ?_
  --> ⊢ Real.exp 0.5 * Real.exp (-(1 / (2 * rho i ^ 2)) * r ^ 2) / rho i + 4e-3 - 0.175 * Real.exp (-1e-2 * r ^ 2) ≤ …
  gcongr ?_+_-_
  --> ⊢ Real.exp 0.5 * Real.exp (-(1 / (2 * rho i ^ 2)) * r ^ 2) / rho i ≤ 1 / r
  rw [←Real.exp_add,div_le_div_iff₀ p h,one_mul,←div_le_one p,mul_div_assoc]
  --> ⊢ Real.exp (0.5 + -(1 / (2 * rho i ^ 2)) * r ^ 2) * (r / rho i) ≤ 1
  rw [show 0.5+ -(1/(2*rho i^2))*r^2= -((r/rho i)^2/2-1/2) by ring,Real.exp_neg,inv_mul_le_one₀ (Real.exp_pos _)]
  --> ⊢ r / rho i ≤ Real.exp ((r / rho i) ^ 2 / 2 - 1 / 2)
  linarith [Real.add_one_le_exp ((r/rho i)^2/2-1/2),sq_nonneg (r/rho i-1)]
def cn (a) := pt (0.83*nX a) (0.83*nY a) 0
lemma VVb (F : Pw.Facts) {a} (ha : a<3) {x} (hx : x≠cn a) : th a*(kap^2/2)≤0/‖x-cn a‖^2+th a*(kap*8)/‖x-cn a‖+VV a x ∧
    -vsh a≤nZ a*0.00000254/‖x-cn a‖^2+ -nZ a/‖x-cn a‖+ -VV a x := by
  obtain ⟨n0,m0,m1,k,t,-⟩ := F.1
  --> n0 : 0 < nM;  m0 : me 0 = 0;  m1 : me nM = 0;  k : 0 < kap;  t : ∀ a < 4, 0 < th a
  have t := t a (by omega)
  --> t : 0 < th a
  have h := norm_sub_pos_iff.2 hx
  --> h : 0 < ‖x - cn a‖
  have z : 0<nZ a := by unfold nZ; /-> ⊢ 0 < if a = 0 then 4 else if a = 1 then 1 else 2 -/ split_ifs <;> norm_num
  have e : VV a x=∑ u∈range (nv a), vc a u*Real.exp (-ve u*‖x-cn a‖^2) := by simp only [VV,vi,vx,vy,if_neg ha.ne,gs,cn]
  rw [e,←sum_neg_distrib]; simp only [←neg_mul]; constructor
  --> ⊢ th a * (kap ^ 2 / 2) ≤ … + ∑ u ∈ range (nv a), vc a u * Real.exp (-ve u * ‖x - cn a‖ ^ 2)
  · exact (Minorant.le (g:=me) (x:=‖x-cn a‖) ((minorant_poles 0 (th a*(kap*8)) (.inr ⟨rfl,by positivity⟩)).add (.sum fun u _=>glm (vc a u) (vep u))) (F.2.1 a ha) n0 m0.ge h (by linarith) (.inl m1) :)
  --> ⊢ -vsh a ≤ … + ∑ x_1 ∈ range (nv a), -vc a x_1 * Real.exp (-ve x_1 * ‖x - cn a‖ ^ 2)
  · exact (Minorant.le (g:=me) (x:=‖x-cn a‖) ((minorant_poles (nZ a*0.00000254) (-nZ a) (.inl (by positivity))).add (.sum fun u _=>glm (-vc a u) (vep u))) (F.2.2.1 a ha) n0 m0.ge h (by linarith) (.inl m1) :)
lemma QQs (a) {f} (hf : Trial f) : QQ a f f=th a*((∫ x, gradSq f x)/2)+∫ x, VV a x*f x^2 := by
  rw [QQ,form₁_self (by fun_prop) hf]; /-> ⊢ th a * ((∫ (x : Space), gradSq f x) / 2 + ∫ (x : Space), 0 * f x ^ 2) + ∫ (x : Space), VV a x * (f x * f x) = … -/ simp [sq]
lemma idx (F : Pw.Facts) (a) (ha : a<3) : IndexLE Trial (fun f=>QQ a f f) 140 := by
  obtain ⟨-,-,-,k,t,-⟩ := F.1
  --> k : 0 < kap;  t : ∀ a < 4, 0 < th a
  have z : 0<kap*8 := by positivity
  have w : Weight fun x=> -(kap*8)/‖x-cn a‖ := by fun_prop
  have := fewBelow_trial (ρ:=bohrLevel (kap*8) 7) (k:=140) w ((isL2Form_form₁ w).test.fewBelow (hydrogenShells 7) (fun q x=>hydrogenState (kap*8) q (x-cn a))
    (fun q hq=>(trial_hydrogenState z hq).memLp.comp_measurePreserving (measurePreserving_sub_right volume _)) (by decide +kernel) fun f hf h=>by
      --> f : Space → ℝ;  hf : Test f
      --> h : ∀ a_1 ∈ hydrogenShells 7, ∫ (x : Space), hydrogenState (kap * 8) a_1 (x - cn a) * f x = 0
      --> ⊢ bohrLevel (kap * 8) 7 * ∫ (x : Space), f x ^ 2 ≤ form₁ (fun x => -(kap * 8) / ‖x - cn a‖) f f
      have := hydrogen_shells z (cn a) 7 hf
      --> this : (bohrLevel (kap * 8) 7 * ∫ (x : Space), f x ^ 2) - ∑ q ∈ hydrogenShells 7, (bohrLevel (kap * 8) 7 - bohrLevel (kap * 8) (q.2.2 + q.1)) * (∫ (x : Space), hydrogenState (kap * 8) q (x - cn a) * f x) ^ 2 ≤ form₁ (fun x => -(kap * 8) / ‖x - cn a‖) f f
      rwa [sum_eq_zero (fun q hq=>by rw [h q hq]; simp),sub_zero] at this)
  --> this : FewBelow Trial (form₁ fun x => -(kap * 8) / ‖x - cn a‖) (bohrLevel (kap * 8) 7) 140
  refine IndexLE.mono this fun f hf=>⟨hf,fun h=>(mul_nonneg (t a (by omega)).le h).trans ?_⟩
  --> f : Space → ℝ;  hf : Trial f
  --> h : 0 ≤ form₁ (fun x => -(kap * 8) / ‖x - cn a‖) f f - bohrLevel (kap * 8) 7 * ∫ (x : Space), f x ^ 2
  --> ⊢ th a * (form₁ (fun x => -(kap * 8) / ‖x - cn a‖) f f - bohrLevel (kap * 8) 7 * ∫ (x : Space), f x ^ 2) ≤ QQ a f f
  rw [QQs a hf,form₁_self w hf,add_sub_assoc,mul_add]; gcongr _+?_
  --> ⊢ th a * ((∫ (x : Space), -(kap * 8) / ‖x - cn a‖ * f x ^ 2) - …) ≤ ∫ (x : Space), VV a x * f x ^ 2
  simp (disch := fun_prop) only [←integral_const_mul,←integral_sub]
  --> ⊢ ∫ (a_1 : Space), th a * (-(kap * 8) / ‖a_1 - cn a‖ * f a_1 ^ 2 - bohrLevel (kap * 8) 7 * f a_1 ^ 2) ≤ ∫ (x : Space), VV a x * f x ^ 2
  refine integral_mono_ae (by fun_prop) (by fun_prop) ((volume.ae_ne (cn a)).mono fun x hx=>?_)
  --> x : Space;  hx : x ≠ cn a  ⊢ (fun a_1 => …) x ≤ (fun x => VV a x * f x ^ 2) x
  have := mul_le_mul_of_nonneg_right (VVb F ha hx).1 (sq_nonneg (f x))
  --> this : th a * (kap ^ 2 / 2) * f x ^ 2 ≤ (0 / ‖x - cn a‖ ^ 2 + th a * (kap * 8) / ‖x - cn a‖ + VV a x) * f x ^ 2
  simp only [bohrLevel]; push_cast; /-> ⊢ th a * (-(kap * 8) / ‖x - cn a‖ * f x ^ 2 - -(kap * 8 / (7 + 1)) ^ 2 / 2 * f x ^ 2) ≤ VV a x * f x ^ 2 -/ linear_combination this
def v1 (x : Space) := ∑ a∈range 3, -nZ a*(1/‖x-cn a‖)+VV 3 x
@[fun_prop] lemma v1w : Weight v1 := by unfold v1; fun_prop
lemma one1 (O : One.Facts) (F : Pw.Facts) {f} (hf : Test f) :
    quad 64 oms (fun p=>∫ x, ph p x*f x)≤form₁ v1 f f+(mass+vsh 0+vsh 1+vsh 2)*∫ x, f x^2 := by
  obtain ⟨-,-,-,k,t,v,s,-⟩ := F.1
  --> k : 0 < kap;  t : ∀ a < 4, 0 < th a;  v : ∀ u < nv 3, 0 ≤ vc 3 u
  --> s : th 0 + th 1 + th 2 + th 3 + 56 * 254e-8 ≤ 1
  have gp (f) : 0≤∫ x, gradSq f x := by unfold gradSq; /-> ⊢ 0 ≤ ∫ (x : Space), ∑ k, pd (unit k) f x ^ 2 -/ positivity
  have o := one0 O (idx F) (indexLE_zero.2 fun f hf=>by
    --> hf✝ : Test f✝;  hf : Trial f  ⊢ 0 ≤ QQ 3 f f
    rw [QQs _ hf]; have := t 3 (by omega); have := gp f
    --> this✝ : 0 < th 3;  this : 0 ≤ ∫ (x : Space), gradSq f x
    --> ⊢ 0 ≤ th 3 * ((∫ (x : Space), gradSq f x) / 2) + ∫ (x : Space), VV 3 x * f x ^ 2
    exact add_nonneg (by positivity) (integral_nonneg fun x=>mul_nonneg (sum_nonneg fun u hu=>mul_nonneg (v u (mem_range.1 hu)) (Real.exp_pos _).le) (sq_nonneg _))) hf.trial
  --> o : 0 ≤ (QQ 0 f f + QQ 1 f f + QQ 2 f f + QQ 3 f f + -quad 64 oms fun p => ∫ (x : Space), ph p x * f x) + mass * ∫ (x : Space), f x ^ 2
  have b (a) (ha : a<3) : ∫ x, VV a x*f x^2≤nZ a*0.00000254*(∫ x, 1/‖x-cn a‖^2*f x^2)+ -nZ a*(∫ x, 1/‖x-cn a‖*f x^2)+vsh a*∫ x, f x^2 := by
    simp (disch := fun_prop) only [←integral_const_mul,←integral_add]
    --> ⊢ ∫ (x : Space), VV a x * f x ^ 2 ≤ ∫ (a_1 : Space), nZ a * 254e-8 * (1 / ‖a_1 - cn a‖ ^ 2 * f a_1 ^ 2) + -nZ a * (1 / ‖a_1 - cn a‖ * f a_1 ^ 2) + vsh a * f a_1 ^ 2
    refine integral_mono_ae (by fun_prop) (by fun_prop) ((volume.ae_ne (cn a)).mono fun x hx=>?_)
    --> x : Space;  hx : x ≠ cn a  ⊢ (fun x => VV a x * f x ^ 2) x ≤ (fun a_1 => …) x
    have := mul_le_mul_of_nonneg_right (VVb F ha hx).2 (sq_nonneg (f x))
    --> this : -vsh a * f x ^ 2 ≤ (nZ a * 254e-8 / ‖x - cn a‖ ^ 2 + -nZ a / ‖x - cn a‖ + -VV a x) * f x ^ 2
    beta_reduce; /-> ⊢ VV a x * f x ^ 2 ≤ nZ a * 254e-8 * (1 / ‖x - cn a‖ ^ 2 * f x ^ 2) + -nZ a * (1 / ‖x - cn a‖ * f x ^ 2) + vsh a * f x ^ 2 -/ linear_combination this
  have e : ∫ x, v1 x*f x^2=∑ a∈range 3, -nZ a*(∫ x, 1/‖x-cn a‖*f x^2)+∫ x, VV 3 x*f x^2 := by
    simp (disch := fun_prop) only [v1,add_mul,sum_mul,mul_assoc,integral_add,integral_finsetSum,integral_const_mul]
  have b0 := b 0 (by omega); have b1 := b 1 (by omega); have b2 := b 2 (by omega)
  --> b0 : ∫ (x : Space), VV 0 x * f x ^ 2 ≤ ((nZ 0 * 254e-8 * ∫ (x : Space), 1 / ‖x - cn 0‖ ^ 2 * f x ^ 2) + -nZ 0 * ∫ (x : Space), 1 / ‖x - cn 0‖ * f x ^ 2) + vsh 0 * ∫ (x : Space), f x ^ 2
  --> b1 : ∫ (x : Space), VV 1 x * f x ^ 2 ≤ ((nZ 1 * 254e-8 * ∫ (x : Space), 1 / ‖x - cn 1‖ ^ 2 * f x ^ 2) + -nZ 1 * ∫ (x : Space), 1 / ‖x - cn 1‖ * f x ^ 2) + vsh 1 * ∫ (x : Space), f x ^ 2
  --> b2 : ∫ (x : Space), VV 2 x * f x ^ 2 ≤ ((nZ 2 * 254e-8 * ∫ (x : Space), 1 / ‖x - cn 2‖ ^ 2 * f x ^ 2) + -nZ 2 * ∫ (x : Space), 1 / ‖x - cn 2‖ * f x ^ 2) + vsh 2 * ∫ (x : Space), f x ^ 2
  rw [form₁_self v1w hf.trial,e]
  --> ⊢ … ≤ (∫ (x : Space), gradSq f x) / 2 + ((∑ a ∈ range 3, -nZ a * ∫ (x : Space), 1 / ‖x - cn a‖ * f x ^ 2) + ∫ (x : Space), VV 3 x * f x ^ 2) + …
  simp only [QQs _ hf.trial,sum_range_succ,sum_range_zero,show nZ 0=4 by simp [nZ],show nZ 1=1 by simp [nZ],show nZ 2=2 by simp [nZ]] at o b0 b1 b2 ⊢
  --> o : 0 ≤ ((th 0 * ((∫ (x : Space), gradSq f x) / 2) + ∫ (x : Space), VV 0 x * f x ^ 2) + (th 1 * ((∫ (x : Space), gradSq f x) / 2) + ∫ (x : Space), VV 1 x * f x ^ 2) + (th 2 * ((∫ (x : Space), gradSq f x) / 2) + ∫ (x : Space), VV 2 x * f x ^ 2) + (th 3 * ((∫ (x : Space), gradSq f x) / 2) + ∫ (x : Space), VV 3 x * f x ^ 2) + …) + mass * ∫ (x : Space), f x ^ 2
  --> b0 : ∫ (x : Space), VV 0 x * f x ^ 2 ≤ ((4 * 254e-8 * …) + -4 * …) + vsh 0 * ∫ (x : Space), f x ^ 2
  --> b1 : ∫ (x : Space), VV 1 x * f x ^ 2 ≤ ((1 * 254e-8 * …) + -1 * …) + vsh 1 * ∫ (x : Space), f x ^ 2
  --> b2 : ∫ (x : Space), VV 2 x * f x ^ 2 ≤ ((2 * 254e-8 * …) + -2 * …) + vsh 2 * ∫ (x : Space), f x ^ 2
  --> ⊢ … ≤ (∫ (x : Space), gradSq f x) / 2 + ((((0 + -4 * ∫ (x : Space), 1 / ‖x - cn 0‖ * f x ^ 2) + -1 * ∫ (x : Space), 1 / ‖x - cn 1‖ * f x ^ 2) + -2 * ∫ (x : Space), 1 / ‖x - cn 2‖ * f x ^ 2) + ∫ (x : Space), VV 3 x * f x ^ 2) + …
  linarith [hardy hf (cn 0),hardy hf (cn 1),hardy hf (cn 2),mul_le_mul_of_nonneg_right s (gp f)]
end W
end
end

-- Module Ri
section
noncomputable section
open QM Finset Numerics
namespace W
lemma RRg (x : Space) : RR ‖x‖=∑ u∈range 15, rc u*gs (rex u) 0 x := by simp [RR,gs]
@[fun_prop] lemma gsr (u A) : Tempered (gs (rex u) A) := gs_s (rexp0 u) A
lemma RRw : Weight fun x : Space=>RR ‖x‖ := by simp only [RRg]; /-> ⊢ Weight fun x => ∑ u ∈ range 15, rc u * gs (rex u) 0 x -/ fun_prop
lemma rige (i j k l) : rig i j k l=EI RR (bs (nB+i)) (bs (nB+j)) (bs (nB+k)) (bs (nB+l)) := by
  simp only [rig,rikk,ripx,ripy,ripz]
  --> ⊢ kk (nB + i) (nB + j) * kk (nB + k) (nB + l) * rint (nB + i) (nB + j) (nB + k) (nB + l) (d2 (px (nB + i) (nB + j)) (py (nB + i) (nB + j)) (pz (nB + i) (nB + j)) (px (nB + k) (nB + l)) (py (nB + k) (nB + l)) (pz (nB + k) (nB + l))) = …
  generalize nB+i=i; generalize nB+j=j; generalize nB+k=k; generalize nB+l=l
  --> ⊢ kk i j * kk k l * rint i j k l (d2 (px i j) (py i j) (pz i j) (px k l) (py k l) (pz k l)) = EI RR (bs i) (bs j) (bs k) (bs l)
  have p := alp2 i j; have q := alp2 k l
  --> p : 0 < al i + al j;  q : 0 < al k + al l
  rw [EIb,hermiteGauss_interaction p q RRw]; congr 1
  --> ⊢ … = (-1) ^ (0 0 + 0 1 + 0 2) * √(Real.pi / (al i + al j + (al k + al l))) ^ 3 * ∫ (x : Space), RR ‖x - pt (px k l) (py k l) (pz k l)‖ * hermiteGauss ((al i + al j) * (al k + al l) / (al i + al j + (al k + al l))) (0 + 0) (pt (px i j) (py i j) (pz i j) - x)
  have e (x A : Space) : RR ‖x-A‖=∑ u∈range 15, rc u*gs (rex u) A x := rfl
  have r : (al i+al j)*(al k+al l)/(al i+al j+(al k+al l))=red (al i+al j) (al k+al l) := (if_pos (add_pos p q)).symm
  have rp : 0<red (al i+al j) (al k+al l) := r ▸ div_pos (mul_pos p q) (add_pos p q)
  have := gs_t rp (pt (px i j) (py i j) (pz i j))
  --> this : Trial (gs (red (al i + al j) (al k + al l)) (pt (px i j) (py i j) (pz i j)))
  simp only [add_zero,gs_h,e,r,sum_mul,rint]
  --> ⊢ ∑ u ∈ range 15, rv (cl i) (cl j) (cl k) (cl l) u * Real.exp (rr (cl i) (cl j) (cl k) (cl l) u * d2 (px i j) (py i j) (pz i j) (px k l) (py k l) (pz k l)) = … * ∫ (x : Space), ∑ i_1 ∈ range 15, rc i_1 * gs (rex i_1) (pt (px k l) (py k l) (pz k l)) x * gs (red (al i + al j) (al k + al l)) (pt (px i j) (py i j) (pz i j)) x
  rw [integral_finsetSum _ (fun _ _=>by fun_prop),mul_sum]; sc u hu
  --> u : ℕ;  hu : u < 15
  --> ⊢ … = … * ∫ (a : Space), rc u * gs (rex u) (pt (px k l) (py k l) (pz k l)) a * gs (red (al i + al j) (al k + al l)) (pt (px i j) (py i j) (pz i j)) a
  simp only [mul_assoc (rc u),mul_comm (gs (rex u) _ _),integral_const_mul]
  --> ⊢ … = … * (rc u * ∫ (a : Space), … * gs (rex u) (pt (px k l) (py k l) (pz k l)) a)
  rw [gs_ov rp (rexp0 u),pt_d]; simp only [rv,rr,ovf,vol,al,Pi.zero_apply]; ring
lemma rigs (i j k l) : rig i j k l=rig k l i j := by
  have r (a b) : red a b=red b a := by simp only [red,add_comm,mul_comm]
  have a (a b c d u) : rr a b c d u=rr c d a b u := by simp only [rr,r (aex a+aex b)]
  have b (a b c d u) : rv a b c d u=rv c d a b u := by simp only [rv,r (aex a+aex b),add_comm (aex a+aex b)]
  simp only [rig,rint]; rw [mul_comm (rikk i j),d2c]; congr 1; sc u hu; rw [a,b]
lemma ri5e (F : G.Facts) {p q r s} (hp : p<128) (hq : q<128) (hr : r<128) (hs : s<128) : ri5 p q r s=EI RR (ph p) (ph q) (ph r) (ph s) :=
  x5e 119 rig pC F (by omega) RR RRw nB rige rigs hp hq hr hs
end W
end
end

-- Module Sd
def Sd.Facts : Prop :=
  (((0 : ℝ) ≤ (Numerics.«fz»)) ∧ (Numerics.psd (64 : ℕ) fun «p» «q» : ℕ => (Numerics.«fY» «p» «q»))) ∧
  True
section
noncomputable section
open QM Finset Numerics
namespace W
lemma fXe (t i j) : fX t i j=if par i=par j then ∑ k∈range (rk t (par i)), fL t i k*fL t j k else 0 := by
  simp only [fX,fX0,min_le_max,true_and]
  --> ⊢ (if par (max i j) = par (min i j) then ∑ k ∈ range (rk t (par (max i j))), fL t (max i j) k * fL t (min i j) k else 0) = …
  exact mm (f:=fun i j=>if par i=par j then ∑ k∈range (rk t (par i)), fL t i k*fL t j k else 0) (fun i j=>by
    --> ⊢ (if par i = par j then … else 0) = if par j = par i then ∑ k ∈ range (rk t (par j)), fL t j k * fL t i k else 0
    by_cases h : par i=par j
    --> h : par i = par j
    · simp [h,mul_comm]
    --> h : ¬par i = par j
    · simp [h,Ne.symm h]) i j
lemma fXp (t n) : psd n (fX t) :=
  psd_congr (psd_of_blocks (m:=(range n).sup par+1) (size:=fun _=>n) (fun b _=>psd_gram n (range (rk t b)) (fL t)) par id
    fun i hi=>⟨Nat.lt_succ_of_le (le_sup (mem_range.2 hi)),hi⟩) fun i _ j _=>(fXe t i j).symm
lemma flat (f : ℕ → ℝ) : ∑ i∈range 4096, f i=∑ p∈range 64,∑ q∈range 64, f (p*64+q) := by
  rw [←sum_range_div_mod]; /-> ⊢ ∑ i ∈ range 4096, f i = ∑ p ∈ range (64 * 64), f (p / 64 * 64 + p % 64) -/ simp only [Nat.div_add_mod']
lemma dm {q} (h : q<64) (p) : (p*64+q)/64=p ∧ (p*64+q)%64=q := by omega
lemma flat4 (t) (u : ℕ → ℕ → Fock) : ∑ i∈range 4096,∑ j∈range 4096, fX t i j*inner ℝ (u (i/64) (i%64)) (u (j/64) (j%64))=S4 64 fun p q r s=>f4 t p q r s*inner ℝ (u p q) (u r s) := by
  simp only [flat]; sc p hp; sc q hq; sc r hr; sc s hs; /-> p : ℕ;  hp : p < 64;  q : ℕ;  hq : q < 64;  r : ℕ;  hr : r < 64;  s : ℕ;  hs : s < 64  ⊢ fX t (p * 64 + q) (r * 64 + s) * inner ℝ (u ((p * 64 + q) / 64) ((p * 64 + q) % 64)) (u ((r * 64 + s) / 64) ((r * 64 + s) % 64)) = (fun p q r s => …) p q r s -/ simp only [dm hq,dm hs,f4]
lemma f4p (t) (u : ℕ → ℕ → Fock) : 0≤S4 64 fun p q r s=>f4 t p q r s*inner ℝ (u p q) (u r s) := by
  rw [←flat4]; /-> ⊢ 0 ≤ ∑ i ∈ range 4096, ∑ j ∈ range 4096, fX t i j * inner ℝ (u (i / 64) (i % 64)) (u (j / 64) (j % 64)) -/ exact Fock.sum_inner_nonneg (fXp _ _) _
lemma S4add (n) (f g : ℕ → ℕ → ℕ → ℕ → ℝ) : S4 n (fun p q r s=>f p q r s+g p q r s)=S4 n f+S4 n g := by simp only [S4,sum_add_distrib]
lemma f4q (t) (u : ℕ → ℕ → Fock) : 0≤S4 64 fun p q r s=>f4 t p q r s*∑ a∈range 2,∑ b∈range 2, inner ℝ (u (2*p+a) (2*q+b)) (u (2*r+a) (2*s+b)) := by
  have k (a b) := f4p t fun p q=>u (2*p+a) (2*q+b)
  --> k : ∀ (a b : ℕ), 0 ≤ S4 64 fun p q r s => f4 t p q r s * inner ℝ (u (2 * p + a) (2 * q + b)) (u (2 * r + a) (2 * s + b))
  simp only [sum_range_succ,sum_range_zero,zero_add,mul_add,S4add]
  --> ⊢ 0 ≤ ((S4 64 fun p q r s => f4 t p q r s * inner ℝ (u (2 * p + 0) (2 * q + 0)) (u (2 * r + 0) (2 * s + 0))) + S4 64 fun p q r s => f4 t p q r s * inner ℝ (u (2 * p + 0) (2 * q + 1)) (u (2 * r + 0) (2 * s + 1))) + ((S4 64 fun p q r s => f4 t p q r s * inner ℝ (u (2 * p + 1) (2 * q + 0)) (u (2 * r + 1) (2 * s + 0))) + S4 64 fun p q r s => f4 t p q r s * inner ℝ (u (2 * p + 1) (2 * q + 1)) (u (2 * r + 1) (2 * s + 1)))
  exact add_nonneg (add_nonneg (k 0 0) (k 0 1)) (add_nonneg (k 1 0) (k 1 1))
section
variable (m : SpinOrbitals (·%2) (spinCount 6 3))
def g1 (p r : ℕ) := ∑ a∈range 2, m.γ (2*p+a) (2*r+a)
def g2 (p q r s : ℕ) := ∑ a∈range 2,∑ b∈range 2, m.Γ (2*p+a) (2*q+b) (2*r+a) (2*s+b)
lemma s2 (f : ℕ → ℝ) : ∑ a∈range 2, f a=f 0+f 1 := by simp [sum_range_succ]
lemma dd (p q) : SpinOrbitals.δ (2*p) (2*q)=dl p q ∧ SpinOrbitals.δ (2*p+1) (2*q+1)=dl p q ∧ SpinOrbitals.δ (2*p+1) (2*q)=0 ∧ SpinOrbitals.δ (2*p) (2*q+1)=0 := by
  simp [SpinOrbitals.δ,dl]; omega
lemma g2s (p q r s) : g2 m p q r s=g2 m q p s r := by
  rw [g2,sum_comm]; sc a ha; sc b hb; /-> a : ℕ;  ha : a < 2;  b : ℕ;  hb : b < 2  ⊢ m.Γ (2 * p + b) (2 * q + a) (2 * r + b) (2 * s + a) = m.Γ (2 * q + a) (2 * p + b) (2 * s + a) (2 * r + b) -/ rw [m.Γ_swap_left,m.Γ_swap_right,neg_neg]
lemma cG : 0≤S4 64 (fun p q r s=>f4 0 p q r s*(dl q s*g1 m p r+g2 m p s q r))+2*∑ p∈range 64,∑ r∈range 64, fX 0 4096 (p*64+r)*g1 m p r+fX 0 4096 4096 := by
  obtain ⟨u,hu⟩ : ∃ u : ℕ → ℕ → Fock, u=fun p q=>m.c (2*q) (m.a (2*p) m.Ψ)+m.c (2*q+1) (m.a (2*p+1) m.Ψ) := ⟨_,rfl⟩
  have G (p q r s) := (m.G p q r s).trans (by rw [m.Γ_swap_right] : _=SpinOrbitals.δ q s*m.γ p r- -m.Γ p s q r)
  --> G : ∀ (p q r s : ℕ), inner ℝ ((m.c q) ((m.a p) m.Ψ)) ((m.c s) ((m.a r) m.Ψ)) = SpinOrbitals.δ q s * m.γ p r - -m.Γ p s q r
  have a (p q r s) : dl q s*g1 m p r+g2 m p s q r=inner ℝ (u p q) (u r s) := by
    simp only [hu,inner_add_left,inner_add_right,G,g1,g2,s2,add_zero,dd]; ring
  have b : ∑ p∈range 64,∑ r∈range 64, fX 0 4096 (p*64+r)*g1 m p r=∑ i∈range 4096, fX 0 4096 i*inner ℝ (u (i/64) (i%64)) m.Ψ := by
    rw [flat]; sc p hp; sc q hq; /-> p : ℕ;  hp : p < 64;  q : ℕ;  hq : q < 64  ⊢ fX 0 4096 (p * 64 + q) * g1 m p q = fX 0 4096 (p * 64 + q) * inner ℝ (u ((p * 64 + q) / 64) ((p * 64 + q) % 64)) m.Ψ -/ simp only [dm hq,hu,inner_add_left,m.adjoint,g1,s2,add_zero,SpinOrbitals.γ]
  simp only [a]; rw [b,←flat4]; generalize 4096=n
  --> n : ℕ
  --> ⊢ 0 ≤ ∑ i ∈ range n, ∑ j ∈ range n, fX 0 i j * inner ℝ (u (i / 64) (i % 64)) (u (j / 64) (j % 64)) + 2 * ∑ i ∈ range n, fX 0 n i * inner ℝ (u (i / 64) (i % 64)) m.Ψ + fX 0 n n
  have := Fock.sum_inner_nonneg (fXp 0 (n+1)) fun i=>if i∈range n then u (i/64) (i%64) else m.Ψ
  --> this : 0 ≤ ∑ i ∈ range (n + 1), ∑ j ∈ range (n + 1), fX 0 i j * inner ℝ (if i ∈ range n then u (i / 64) (i % 64) else m.Ψ) (if j ∈ range n then u (j / 64) (j % 64) else m.Ψ)
  have sy (i) : fX 0 i n=fX 0 n i := by simp only [fX,max_comm,min_comm]
  simp +contextual only [sum_range_succ,if_true,notMem_range_self,if_false,sum_add_distrib,m.normal] at this
  --> this : 0 ≤ ∑ x ∈ range n, ∑ x_1 ∈ range n, fX 0 x x_1 * inner ℝ (u (x / 64) (x % 64)) (u (x_1 / 64) (x_1 % 64)) + ∑ x ∈ range n, fX 0 n x * inner ℝ m.Ψ (u (x / 64) (x % 64)) + (∑ x ∈ range n, fX 0 x n * inner ℝ (u (x / 64) (x % 64)) m.Ψ + fX 0 n n * 1)
  simp only [sy,real_inner_comm (u _ _) m.Ψ] at this; /-> this : 0 ≤ … + ∑ x ∈ range n, fX 0 n x * inner ℝ (u (x / 64) (x % 64)) m.Ψ + (∑ x ∈ range n, fX 0 n x * inner ℝ (u (x / 64) (x % 64)) m.Ψ + fX 0 n n * 1) -/ linarith
lemma cT : 0≤S4 64 fun p q r s=>f4 1 p q r s*(3*(dl q s*g1 m p r)-2*g2 m p s r q-g2 m p s q r) := by
  have a := f4p 1 fun p q=>m.c (2*q) (m.a (2*p) m.Ψ)-m.c (2*q+1) (m.a (2*p+1) m.Ψ)
  --> a : 0 ≤ S4 64 fun p q r s => f4 1 p q r s * inner ℝ ((m.c (2 * q)) ((m.a (2 * p)) m.Ψ) - (m.c (2 * q + 1)) ((m.a (2 * p + 1)) m.Ψ)) ((m.c (2 * s)) ((m.a (2 * r)) m.Ψ) - (m.c (2 * s + 1)) ((m.a (2 * r + 1)) m.Ψ))
  have b := add_nonneg (f4p 1 fun p q=>m.c (2*q+1) (m.a (2*p) m.Ψ)) (f4p 1 fun p q=>m.c (2*q) (m.a (2*p+1) m.Ψ))
  --> b : 0 ≤ (S4 64 fun p q r s => f4 1 p q r s * inner ℝ ((m.c (2 * q + 1)) ((m.a (2 * p)) m.Ψ)) ((m.c (2 * s + 1)) ((m.a (2 * r)) m.Ψ))) + S4 64 fun p q r s => f4 1 p q r s * inner ℝ ((m.c (2 * q)) ((m.a (2 * p + 1)) m.Ψ)) ((m.c (2 * s)) ((m.a (2 * r + 1)) m.Ψ))
  refine (add_nonneg a (add_nonneg b b)).trans_eq ?_
  simp only [←S4add]; congr 1; ext p q r s
  --> p q r s : ℕ  ⊢ (long)
  have : g2 m p s q r=∑ a∈range 2,∑ b∈range 2, -m.Γ (2*p+a) (2*s+b) (2*r+b) (2*q+a) := by sc a ha; sc b hb; /-> a : ℕ;  ha : a < 2;  b : ℕ;  hb : b < 2  ⊢ m.Γ (2 * p + a) (2 * s + b) (2 * q + a) (2 * r + b) = -m.Γ (2 * p + a) (2 * s + b) (2 * r + b) (2 * q + a) -/ rw [m.Γ_swap_right]
  rw [this]; simp only [inner_sub_left,inner_sub_right,m.G,g1,g2,s2,add_zero,dd]; ring
lemma cQ : 0≤S4 64 fun p q r s=>f4 2 p q r s*(4*(dl p r*dl q s)-2*(dl p s*dl q r)-2*(dl p r*g1 m q s)-2*(dl q s*g1 m p r)+dl p s*g1 m q r+dl q r*g1 m p s+g2 m r s p q) := by
  refine (f4q 2 fun p q=>m.c p (m.c q m.Ψ)).trans_eq ?_
  --> ⊢ (S4 64 fun p q r s => f4 2 p q r s * ∑ a ∈ range 2, ∑ b ∈ range 2, inner ℝ ((m.c (2 * p + a)) ((m.c (2 * q + b)) m.Ψ)) ((m.c (2 * r + a)) ((m.c (2 * s + b)) m.Ψ))) = …
  congr 1; ext p q r s
  --> p q r s : ℕ
  --> ⊢ f4 2 p q r s * ∑ a ∈ range 2, ∑ b ∈ range 2, inner ℝ ((m.c (2 * p + a)) ((m.c (2 * q + b)) m.Ψ)) ((m.c (2 * r + a)) ((m.c (2 * s + b)) m.Ψ)) = f4 2 p q r s * (4 * (dl p r * dl q s) - 2 * (dl p s * dl q r) - 2 * (dl p r * g1 m q s) - 2 * (dl q s * g1 m p r) + dl p s * g1 m q r + dl q r * g1 m p s + g2 m r s p q)
  have k (p r) : g1 m p r=∑ a∈range 2, m.γ (2*r+a) (2*p+a) := by sc a ha; /-> a : ℕ;  ha : a < 2  ⊢ m.γ (2 * p + a) (2 * r + a) = m.γ (2 * r + a) (2 * p + a) -/ rw [m.γ_comm]
  simp only [m.Q,k,g2,s2,add_zero,dd]; ring
lemma sim (a) (f : ℕ → ℝ) : ∑ r∈(range 64).image (2*·+a), f r=∑ q∈range 64, f (2*q+a) := sum_image fun _ _ _ _ h=>by simpa using h
lemma hI {a} (h : a<2) : ∀ r∈(range 64).image (2*·+a), r%2=a := forall_mem_image.2 fun _ _=>by omega
lemma cY : psd 64 fun p r=>5*g1 m p r-∑ q∈range 64, g2 m p q r q := by
  have : psd 64 fun p r=>∑ a∈range 2,∑ b∈range 2, ((spinCount 6 3 b-SpinOrbitals.δ ((2*r+a)%2) b)*m.γ (2*p+a) (2*r+a)-∑ q∈range 64, m.Γ (2*p+a) (2*q+b) (2*r+a) (2*q+b)) := fun x=>by
    --> x : ℕ → ℝ
    change 0≤quad _ _ x
    --> ⊢ 0 ≤ quad 64 … x
    rw [quad_sum]; refine sum_nonneg fun a _=>?_; rw [quad_sum]; refine sum_nonneg fun b hb=>?_
    --> a : ℕ;  x✝ : a ∈ range 2;  b : ℕ;  hb : b ∈ range 2  ⊢ 0 ≤ quad 64 (fun p r => … - …) x
    simpa only [sim] using quad_nonneg (m.psd_contraction b (hI (mem_range.1 hb)) 64 (2*·+a)) x
  refine psd_congr this fun p _ r _=>?_
  --> p : ℕ;  x✝¹ : p < 64;  r : ℕ;  x✝ : r < 64
  --> ⊢ ∑ a ∈ range 2, ∑ b ∈ range 2, ((↑(spinCount 6 3 b) - SpinOrbitals.δ ((2 * r + a) % 2) b) * m.γ (2 * p + a) (2 * r + a) - ∑ q ∈ range 64, m.Γ (2 * p + a) (2 * q + b) (2 * r + a) (2 * q + b)) = …
  simp only [g1,g2,s2,sum_add_distrib]; simp [spinCount,SpinOrbitals.δ]; ring
-- The number of electrons outside the modes is an integer: `N_Q (N_Q - 1) ≥ 0`.
lemma intg (n : ℕ) : ∀ (k : ℤ) (u : Fock), 0≤(∑ p∈range n,∑ q∈range n, inner ℝ (m.a q (m.a p u)) (m.a q (m.a p u)))-2*(k:ℝ)*(∑ p∈range n, inner ℝ (m.a p u) (m.a p u))+(k:ℝ)*(k+1)*inner ℝ u u := by
  induction n with
  | zero =>
    --> ⊢ ∀ (k : ℤ) (u : Fock), 0 ≤ ∑ p ∈ range 0, ∑ q ∈ range 0, … - 2 * ↑k * ∑ p ∈ range 0, inner ℝ ((m.a p) u) ((m.a p) u) + ↑k * (↑k + 1) * inner ℝ u u
    intro k u
    --> k : ℤ;  u : Fock
    have : 0≤k*(k+1) := by rcases le_or_gt 0 k with h|h <;> nlinarith
    simp only [sum_range_zero,mul_zero,sub_zero,zero_add]
    --> ⊢ 0 ≤ ↑k * (↑k + 1) * inner ℝ u u
    exact mul_nonneg (by exact_mod_cast this) real_inner_self_nonneg
  | succ n ih =>
    --> ih : ∀ (k : ℤ) (u : Fock), 0 ≤ ∑ p ∈ range n, ∑ q ∈ range n, inner ℝ ((m.a q) ((m.a p) u)) ((m.a q) ((m.a p) u)) - 2 * ↑k * ∑ p ∈ range n, inner ℝ ((m.a p) u) ((m.a p) u) + ↑k * (↑k + 1) * inner ℝ u u
    --> ⊢ ∀ (k : ℤ) (u : Fock), 0 ≤ ∑ p ∈ range (n + 1), ∑ q ∈ range (n + 1), … - 2 * ↑k * ∑ p ∈ range (n + 1), inner ℝ ((m.a p) u) ((m.a p) u) + ↑k * (↑k + 1) * inner ℝ u u
    intro k u
    --> k : ℤ;  u : Fock
    have a := ih (k-1) (m.a n u); have b := ih k (m.c n u)
    --> a : 0 ≤ ∑ p ∈ range n, ∑ q ∈ range n, inner ℝ ((m.a q) ((m.a p) ((m.a n) u))) ((m.a q) ((m.a p) ((m.a n) u))) - 2 * ↑(k - 1) * ∑ p ∈ range n, inner ℝ ((m.a p) ((m.a n) u)) ((m.a p) ((m.a n) u)) + ↑(k - 1) * (↑(k - 1) + 1) * inner ℝ ((m.a n) u) ((m.a n) u)
    --> b : 0 ≤ ∑ p ∈ range n, ∑ q ∈ range n, inner ℝ ((m.a q) ((m.a p) ((m.c n) u))) ((m.a q) ((m.a p) ((m.c n) u))) - 2 * ↑k * ∑ p ∈ range n, inner ℝ ((m.a p) ((m.c n) u)) ((m.a p) ((m.c n) u)) + ↑k * (↑k + 1) * inner ℝ ((m.c n) u) ((m.c n) u)
    have e (p) (h : p∈range n) (v) : m.a p (m.c n v)= -m.c n (m.a p v) := by
      rw [m.ac]; /-> ⊢ SpinOrbitals.δ p n • v - (m.c n) ((m.a p) v) = -(m.c n) ((m.a p) v) -/ simp [SpinOrbitals.δ,(mem_range.1 h).ne]
    have f (p) (h : p∈range n) (v) : m.a p (m.a n v)= -m.a n (m.a p v) := m.aa ..
    have z : inner ℝ (m.a n (m.a n u)) (m.a n (m.a n u))=0 := by
      have := congrArg (inner ℝ (m.a n (m.a n u))) (m.aa n n u); rw [inner_neg_right] at this; /-> this : inner ℝ ((m.a n) ((m.a n) u)) ((m.a n) ((m.a n) u)) = -inner ℝ ((m.a n) ((m.a n) u)) ((m.a n) ((m.a n) u)) -/ linarith
    simp +contextual only [e,f,map_neg,inner_neg_neg,m.inner_c,SpinOrbitals.δ,if_true,one_mul,sum_sub_distrib] at a b
    --> a : 0 ≤ ∑ x ∈ range n, ∑ x_1 ∈ range n, inner ℝ ((m.a n) ((m.a x_1) ((m.a x) u))) ((m.a n) ((m.a x_1) ((m.a x) u))) - 2 * ↑(k - 1) * ∑ x ∈ range n, inner ℝ ((m.a n) ((m.a x) u)) ((m.a n) ((m.a x) u)) + …
    --> b : 0 ≤ ∑ x ∈ range n, ∑ x_1 ∈ range n, inner ℝ ((m.a x_1) ((m.a x) u)) ((m.a x_1) ((m.a x) u)) - ∑ x ∈ range n, ∑ x_1 ∈ range n, inner ℝ ((m.a n) ((m.a x_1) ((m.a x) u))) ((m.a n) ((m.a x_1) ((m.a x) u))) - 2 * ↑k * (∑ x ∈ range n, inner ℝ ((m.a x) u) ((m.a x) u) - ∑ x ∈ range n, inner ℝ ((m.a n) ((m.a x) u)) ((m.a n) ((m.a x) u))) + ↑k * (↑k + 1) * (inner ℝ u u - inner ℝ ((m.a n) u) ((m.a n) u))
    simp only [sum_range_succ,sum_add_distrib]
    --> ⊢ 0 ≤ ∑ x ∈ range n, ∑ q ∈ range n, inner ℝ ((m.a q) ((m.a x) u)) ((m.a q) ((m.a x) u)) + ∑ q ∈ range n, inner ℝ ((m.a q) ((m.a n) u)) ((m.a q) ((m.a n) u)) + (∑ x ∈ range n, inner ℝ ((m.a n) ((m.a x) u)) ((m.a n) ((m.a x) u)) + inner ℝ ((m.a n) ((m.a n) u)) ((m.a n) ((m.a n) u))) - 2 * ↑k * (∑ p ∈ range n, inner ℝ ((m.a p) u) ((m.a p) u) + inner ℝ ((m.a n) u) ((m.a n) u)) + ↑k * (↑k + 1) * inner ℝ u u
    simp +contextual only [z,f,inner_neg_neg]
    --> ⊢ 0 ≤ … + … + (∑ x ∈ range n, inner ℝ ((m.a n) ((m.a x) u)) ((m.a n) ((m.a x) u)) + 0) - … + ↑k * (↑k + 1) * inner ℝ u u
    push_cast at a; /-> a : 0 ≤ … - 2 * (↑k - 1) * … + (↑k - 1) * (↑k - 1 + 1) * inner ℝ ((m.a n) u) ((m.a n) u) -/ linarith
lemma s128 (f : ℕ → ℝ) : ∑ i∈range 128, f i=∑ p∈range 64,∑ a∈range 2, f (2*p+a) := by
  rw [←sum_range_div_mod]; /-> ⊢ ∑ i ∈ range 128, f i = ∑ p ∈ range (64 * 2), f (2 * (p / 2) + p % 2) -/ simp only [Nat.div_add_mod]
lemma cZ : 0≤∑ p∈range 64,∑ q∈range 64, g2 m p q p q-10*∑ p∈range 64, g1 m p p+30 := by
  have := intg m 128 5 m.Ψ
  --> this : 0 ≤ ∑ p ∈ range 128, ∑ q ∈ range 128, inner ℝ ((m.a q) ((m.a p) m.Ψ)) ((m.a q) ((m.a p) m.Ψ)) - 2 * ↑5 * ∑ p ∈ range 128, inner ℝ ((m.a p) m.Ψ) ((m.a p) m.Ψ) + ↑5 * (↑5 + 1) * inner ℝ m.Ψ m.Ψ
  simp only [s128,g1,g2,s2,sum_add_distrib,SpinOrbitals.γ,SpinOrbitals.Γ,m.normal] at this ⊢
  push_cast at this; linarith
lemma S4sub (n) (f g : ℕ → ℕ → ℕ → ℕ → ℝ) : S4 n (fun p q r s=>f p q r s-g p q r s)=S4 n f-S4 n g := by simp only [S4,sum_sub_distrib]
lemma sdp (F : Sd.Facts) : 0≤S4 64 (fun p q r s=>zz2 p q r s*g2 m p q r s)+∑ p∈range 64,∑ r∈range 64, zz1 p r*g1 m p r+zz0 := by
  have G := cG m; have T := cT m; have Q := cQ m
  --> G : 0 ≤ (S4 64 fun p q r s => f4 0 p q r s * (dl q s * g1 m p r + g2 m p s q r)) + 2 * ∑ p ∈ range 64, ∑ r ∈ range 64, fX 0 4096 (p * 64 + r) * g1 m p r + fX 0 4096 4096
  --> T : 0 ≤ S4 64 fun p q r s => f4 1 p q r s * (3 * (dl q s * g1 m p r) - 2 * g2 m p s r q - g2 m p s q r)
  --> Q : 0 ≤ S4 64 fun p q r s => f4 2 p q r s * (4 * (dl p r * dl q s) - 2 * (dl p s * dl q r) - 2 * (dl p r * g1 m q s) - 2 * (dl q s * g1 m p r) + dl p s * g1 m q r + dl q r * g1 m p s + g2 m r s p q)
  have Z := mul_nonneg F.1.1 (cZ m)
  --> Z : 0 ≤ fz * (∑ p ∈ range 64, ∑ q ∈ range 64, g2 m p q p q - 10 * ∑ p ∈ range 64, g1 m p p + 30)
  have Y := psd_trace F.1.2 (cY m) (fun p _ r _=>by
    --> p : ℕ;  x✝¹ : p < 64;  r : ℕ;  x✝ : r < 64
    --> ⊢ 5 * g1 m p r - ∑ q ∈ range 64, g2 m p q r q = 5 * g1 m r p - ∑ q ∈ range 64, g2 m r q p q
    congr 1
    --> ⊢ 5 * g1 m p r = 5 * g1 m r p
    · congr 1; sc a ha; rw [m.γ_comm]
    --> ⊢ ∑ q ∈ range 64, g2 m p q r q = ∑ q ∈ range 64, g2 m r q p q
    · sc q hq; sc a ha; sc b hb; /-> q : ℕ;  hq : q < 64;  a : ℕ;  ha : a < 2;  b : ℕ;  hb : b < 2  ⊢ m.Γ (2 * p + a) (2 * q + b) (2 * r + a) (2 * q + b) = m.Γ (2 * r + a) (2 * q + b) (2 * p + a) (2 * q + b) -/ rw [m.Γ_comm])
  --> Y : 0 ≤ ∑ i ∈ range 64, ∑ j ∈ range 64, fY i j * (5 * g1 m i j - ∑ q ∈ range 64, g2 m i q j q)
  have a (t) : S4 64 (fun p q r s=>f4 t p q r s*g2 m p s q r)=S4 64 fun p q r s=>f4 t p r s q*g2 m p q r s := (S4c ..).trans (S4b ..)
  have b : S4 64 (fun p q r s=>f4 1 p q r s*g2 m p s r q)=S4 64 fun p q r s=>f4 1 p s r q*g2 m p q r s := (S4c ..).trans ((S4b ..).trans (S4c ..))
  have qq := S4t 64 fun p q r s=>f4 2 p q r s*g2 m r s p q
  --> qq : (S4 64 fun p q r s => f4 2 p q r s * g2 m r s p q) = S4 64 fun p q r s => f4 2 r s p q * g2 m p q r s
  have a0 := a 0; have a1 := a 1
  --> a0 : (S4 64 fun p q r s => f4 0 p q r s * g2 m p s q r) = S4 64 fun p q r s => f4 0 p r s q * g2 m p q r s
  --> a1 : (S4 64 fun p q r s => f4 1 p q r s * g2 m p s q r) = S4 64 fun p q r s => f4 1 p r s q * g2 m p q r s
  have c (f : ℕ → ℕ → ℕ → ℝ) : ∑ p∈range 64,∑ q∈range 64,∑ r∈range 64, f p q r*g1 m p r=∑ p∈range 64,∑ r∈range 64,∑ q∈range 64, f p q r*g1 m p r := sum_congr rfl fun _ _=>sum_comm
  have d (f : ℕ → ℕ → ℕ → ℝ) := sum_comm.trans (c f)
  --> d : ∀ (f : ℕ → ℕ → ℕ → ℝ), ∑ x ∈ range 64, ∑ y ∈ range 64, ∑ r ∈ range 64, f y x r * g1 m y r = ∑ p ∈ range 64, ∑ r ∈ range 64, ∑ q ∈ range 64, f p q r * g1 m p r
  have c0 := c fun p q r=>f4 0 p q r q
  --> c0 : ∑ p ∈ range 64, ∑ q ∈ range 64, ∑ r ∈ range 64, f4 0 p q r q * g1 m p r = ∑ p ∈ range 64, ∑ r ∈ range 64, ∑ q ∈ range 64, f4 0 p q r q * g1 m p r
  have c1 := c fun p q r=>f4 1 p q r q
  --> c1 : ∑ p ∈ range 64, ∑ q ∈ range 64, ∑ r ∈ range 64, f4 1 p q r q * g1 m p r = ∑ p ∈ range 64, ∑ r ∈ range 64, ∑ q ∈ range 64, f4 1 p q r q * g1 m p r
  have c2 := c fun p q r=>f4 2 p q r q
  --> c2 : ∑ p ∈ range 64, ∑ q ∈ range 64, ∑ r ∈ range 64, f4 2 p q r q * g1 m p r = ∑ p ∈ range 64, ∑ r ∈ range 64, ∑ q ∈ range 64, f4 2 p q r q * g1 m p r
  have c3 := c fun p q r=>f4 2 p q q r
  --> c3 : ∑ p ∈ range 64, ∑ q ∈ range 64, ∑ r ∈ range 64, f4 2 p q q r * g1 m p r = ∑ p ∈ range 64, ∑ r ∈ range 64, ∑ q ∈ range 64, f4 2 p q q r * g1 m p r
  have d0 := d fun p q r=>f4 2 q p q r
  --> d0 : ∑ x ∈ range 64, ∑ y ∈ range 64, ∑ r ∈ range 64, f4 2 x y x r * g1 m y r = ∑ p ∈ range 64, ∑ r ∈ range 64, ∑ q ∈ range 64, f4 2 q p q r * g1 m p r
  have d1 := d fun p q r=>f4 2 q p r q
  --> d1 : ∑ x ∈ range 64, ∑ y ∈ range 64, ∑ r ∈ range 64, f4 2 x y r x * g1 m y r = ∑ p ∈ range 64, ∑ r ∈ range 64, ∑ q ∈ range 64, f4 2 q p r q * g1 m p r
  have l (x y : ℝ) (k : ℕ) [k.AtLeastTwo] : x*(ofNat(k)*y)=ofNat(k)*(x*y) := mul_left_comm ..
  have l1 (t p q r s) := l (f4 t p q r s)
  --> l1 : ∀ (t p q r s : ℕ) (y : ℝ) (k : ℕ) [inst : k.AtLeastTwo], f4 t p q r s * (OfNat.ofNat k * y) = OfNat.ofNat k * (f4 t p q r s * y)
  have l2 (p q) := l (fY p q)
  --> l2 : ∀ (p q : ℕ) (y : ℝ) (k : ℕ) [inst : k.AtLeastTwo], fY p q * (OfNat.ofNat k * y) = OfNat.ofNat k * (fY p q * y)
  have l3 (t p q r s) (k : ℕ) [k.AtLeastTwo] : f4 t p q r s*ofNat(k)=ofNat(k)*f4 t p q r s := mul_comm ..
  simp only [S4,zz2,zz1,zz0,mul_add,mul_sub,add_mul,sub_mul,sum_add_distrib,sum_sub_distrib,sum_mul,mul_assoc,l1,l2] at G T Q Y a0 a1 b qq ⊢
  --> G : 0 ≤ ∑ x ∈ range 64, ∑ x_1 ∈ range 64, ∑ x_2 ∈ range 64, ∑ x_3 ∈ range 64, f4 0 x x_1 x_2 x_3 * (dl x_1 x_3 * g1 m x x_2) + ∑ x ∈ range 64, ∑ x_1 ∈ range 64, ∑ x_2 ∈ range 64, ∑ x_3 ∈ range 64, f4 0 x x_1 x_2 x_3 * g2 m x x_3 x_1 x_2 + … + fX 0 4096 4096
  --> T : 0 ≤ ∑ x ∈ range 64, ∑ x_1 ∈ range 64, ∑ x_2 ∈ range 64, ∑ x_3 ∈ range 64, 3 * (f4 1 x x_1 x_2 x_3 * (dl x_1 x_3 * g1 m x x_2)) - ∑ x ∈ range 64, ∑ x_1 ∈ range 64, ∑ x_2 ∈ range 64, ∑ x_3 ∈ range 64, 2 * (f4 1 x x_1 x_2 x_3 * g2 m x x_3 x_2 x_1) - ∑ x ∈ range 64, ∑ x_1 ∈ range 64, ∑ x_2 ∈ range 64, ∑ x_3 ∈ range 64, f4 1 x x_1 x_2 x_3 * g2 m x x_3 x_1 x_2
  --> Y : 0 ≤ ∑ x ∈ range 64, ∑ x_1 ∈ range 64, 5 * (fY x x_1 * g1 m x x_1) - ∑ x ∈ range 64, ∑ x_1 ∈ range 64, fY x x_1 * ∑ q ∈ range 64, g2 m x q x_1 q
  --> a0 : ∑ x ∈ range 64, ∑ x_1 ∈ range 64, ∑ x_2 ∈ range 64, ∑ x_3 ∈ range 64, f4 0 x x_1 x_2 x_3 * g2 m x x_3 x_1 x_2 = ∑ x ∈ range 64, ∑ x_1 ∈ range 64, ∑ x_2 ∈ range 64, ∑ x_3 ∈ range 64, f4 0 x x_2 x_3 x_1 * g2 m x x_1 x_2 x_3
  --> a1 : ∑ x ∈ range 64, ∑ x_1 ∈ range 64, ∑ x_2 ∈ range 64, ∑ x_3 ∈ range 64, f4 1 x x_1 x_2 x_3 * g2 m x x_3 x_1 x_2 = ∑ x ∈ range 64, ∑ x_1 ∈ range 64, ∑ x_2 ∈ range 64, ∑ x_3 ∈ range 64, f4 1 x x_2 x_3 x_1 * g2 m x x_1 x_2 x_3
  --> b : ∑ x ∈ range 64, ∑ x_1 ∈ range 64, ∑ x_2 ∈ range 64, ∑ x_3 ∈ range 64, f4 1 x x_1 x_2 x_3 * g2 m x x_3 x_2 x_1 = ∑ x ∈ range 64, ∑ x_1 ∈ range 64, ∑ x_2 ∈ range 64, ∑ x_3 ∈ range 64, f4 1 x x_3 x_2 x_1 * g2 m x x_1 x_2 x_3
  --> qq : ∑ x ∈ range 64, ∑ x_1 ∈ range 64, ∑ x_2 ∈ range 64, ∑ x_3 ∈ range 64, f4 2 x x_1 x_2 x_3 * g2 m x_2 x_3 x x_1 = ∑ x ∈ range 64, ∑ x_1 ∈ range 64, ∑ x_2 ∈ range 64, ∑ x_3 ∈ range 64, f4 2 x_2 x_3 x x_1 * g2 m x x_1 x_2 x_3
  --> ⊢ (long)
  simp +contextual only [dl,Nat.cast_one,Nat.cast_zero,ite_mul,mul_ite,one_mul,mul_one,zero_mul,mul_zero,sum_ite_irrel,sum_const_zero,sum_ite_eq,if_true,l3,←mul_sum] at G T Q Y ⊢
  --> G : 0 ≤ ∑ x ∈ range 64, ∑ x_1 ∈ range 64, ∑ x_2 ∈ range 64, f4 0 x x_1 x_2 x_1 * g1 m x x_2 + … + … + fX 0 4096 4096
  --> T : 0 ≤ 3 * ∑ i ∈ range 64, ∑ i_1 ∈ range 64, ∑ i_2 ∈ range 64, f4 1 i i_1 i_2 i_1 * g1 m i i_2 - 2 * ∑ i ∈ range 64, ∑ i_1 ∈ range 64, ∑ i_2 ∈ range 64, ∑ i_3 ∈ range 64, f4 1 i i_1 i_2 i_3 * g2 m i i_3 i_2 i_1 - …
  --> Y : 0 ≤ 5 * ∑ i ∈ range 64, ∑ i_1 ∈ range 64, fY i i_1 * g1 m i i_1 - …  ⊢ (long)
  have y : ∑ p∈range 64,∑ q∈range 64,∑ r∈range 64, fY p r*g2 m p q r q=∑ p∈range 64,∑ r∈range 64, fY p r*∑ q∈range 64, g2 m p q r q := by
    sc p hp; rw [sum_comm]; /-> p : ℕ;  hp : p < 64  ⊢ ∑ y ∈ range 64, ∑ x ∈ range 64, fY p y * g2 m p x y x = ∑ r ∈ range 64, fY p r * ∑ q ∈ range 64, g2 m p q r q -/ simp only [mul_sum]
  linarith
end
end W
end
end

-- Module Bz
def Bz.Facts : Prop :=
  (∀ «i» : ℕ, «i» < (4096 : ℕ) → (((Numerics.«blk» «i») < (4 : ℕ)) ∧ (((Numerics.«plc» «i») < (Numerics.«bsz» (Numerics.«blk» «i»))) ∧ ((Numerics.«mem» (Numerics.«blk» «i») (Numerics.«plc» «i»)) = «i»)))) ∧
  (∀ «b» : ℕ, «b» < (4 : ℕ) → (∀ «k» : ℕ, «k» < (Numerics.«bsz» «b») … (the rest restates the numerics in Lean)
section
noncomputable section
open QM Finset Numerics
namespace W
lemma sw1 {i} (h : i<4096) : sw i<4096 ∧ sw (sw i)=i := by unfold sw; /-> ⊢ i % 64 * 64 + i / 64 < 4096 ∧ (i % 64 * 64 + i / 64) % 64 * 64 + (i % 64 * 64 + i / 64) / 64 = i -/ omega
def LL (x : ℕ → ℝ) (i : ℕ) := sgn i*x i+x (sw i)
lemma LLa (x y : ℕ → ℝ) : ∑ i∈range 4096, LL x i*y i=∑ i∈range 4096, x i*LL y i := by
  simp only [LL,add_mul,mul_add,sum_add_distrib]; refine congrArg₂ _ ?_ ?_
  --> ⊢ ∑ x_1 ∈ range 4096, sgn x_1 * x x_1 * y x_1 = ∑ x_1 ∈ range 4096, x x_1 * (sgn x_1 * y x_1)
  · sc i hi; /-> i : ℕ;  hi : i < 4096  ⊢ sgn i * x i * y i = x i * (sgn i * y i) -/ ring
  --> ⊢ ∑ x_1 ∈ range 4096, x (sw x_1) * y x_1 = ∑ x_1 ∈ range 4096, x x_1 * y (sw x_1)
  refine sum_nbij' sw sw ?_ ?_ ?_ ?_ ?_ <;> intro i hi <;> have := sw1 (mem_range.1 hi) <;> simp only [mem_range,this]
lemma LL2 (x) {i} (h : i<4096) : LL (LL x) i=2*x i := by
  simp only [LL,sgn,(sw1 h).2]
  --> ⊢ (if sw i = i then √2 - 1 else if sw i < i then 1 else -1) * ((if sw i = i then √2 - 1 else if sw i < i then 1 else -1) * x i + x (sw i)) + ((if i = sw i then √2 - 1 else if i < sw i then 1 else -1) * x (sw i) + x i) = 2 * x i
  rcases lt_trichotomy (sw i) i with k|k|k
  --> k : sw i < i
  · simp [k,k.ne,k.ne',k.not_gt]; /-> ⊢ x i + x i = 2 * x i -/ ring
  --> k : sw i = i
  · simp only [k,if_true]; push_cast; /-> ⊢ (√2 - 1) * ((√2 - 1) * x i + x i) + ((√2 - 1) * x i + x i) = 2 * x i -/ linear_combination x i*Real.mul_self_sqrt (zero_le_two)
  --> k : i < sw i
  · simp [k,k.ne,k.ne',k.not_gt]; /-> ⊢ -x (sw i) + x i + (x (sw i) + x i) = 2 * x i -/ ring
lemma qd (n A x) : quad n A x=∑ i∈range n, x i*∑ j∈range n, x j*A i j := by
  simp only [quad,mul_sum]; sc i hi; sc j hj; ring
lemma bCe (t x) : quad 4096 (bA t) (LL x)=2*quad 4096 (bC t) x := by
  rw [qd,LLa]; simp only [LLa]; simp only [LL,quad,mul_sum,←sum_add_distrib]
  --> ⊢ ∑ x_1 ∈ range 4096, ∑ i ∈ range 4096, x x_1 * (sgn x_1 * (x i * (sgn i * bA t x_1 i + bA t x_1 (sw i))) + x i * (sgn i * bA t (sw x_1) i + bA t (sw x_1) (sw i))) = ∑ x_1 ∈ range 4096, ∑ i ∈ range 4096, 2 * (x x_1 * bC t x_1 i * x i)
  sc i hi; sc j hj; simp only [bC,bT]; /-> i : ℕ;  hi : i < 4096;  j : ℕ;  hj : j < 4096  ⊢ x i * (sgn i * (x j * (sgn j * bA t i j + bA t i (sw j))) + x j * (sgn j * bA t (sw i) j + bA t (sw i) (sw j))) = 2 * (x i * ((sgn i * (sgn j * bA t i j + bA t i (sw j)) + (sgn j * bA t (sw i) j + bA t (sw i) (sw j))) / 2) * x j) -/ ring
lemma bsum (F : Bz.Facts) (f : ℕ → ℕ → ℝ) : ∑ i∈range 4096, f (blk i) (plc i)=∑ b∈range 4,∑ k∈range (bsz b), f b k := by
  rw [sum_sigma']
  --> ⊢ ∑ i ∈ range 4096, f (blk i) (plc i) = ∑ x ∈ (range 4).sigma fun b => range (bsz b), f x.fst x.snd
  refine sum_nbij' (fun i=>⟨blk i,plc i⟩) (fun s=>Numerics.mem s.1 s.2) ?_ ?_ ?_ ?_ (fun _ _=>rfl) <;> simp only [mem_sigma,mem_range] <;> intro i h
  --> i : ℕ;  h : i < 4096  ⊢ blk i < 4 ∧ plc i < bsz (blk i)
  · exact ⟨(F.1 i h).1,(F.1 i h).2.1⟩
  --> i : (_ : ℕ) × ℕ;  h : i.fst < 4 ∧ i.snd < bsz i.fst  ⊢ mem i.fst i.snd < 4096
  · exact (F.2.1 _ h.1 _ h.2).1
  --> i : ℕ;  h : i < 4096  ⊢ mem (blk i) (plc i) = i
  · exact (F.1 i h).2.2
  --> i : (_ : ℕ) × ℕ;  h : i.fst < 4 ∧ i.snd < bsz i.fst
  --> ⊢ ⟨blk (mem i.fst i.snd), plc (mem i.fst i.snd)⟩ = i
  · simp only [F.2.1 _ h.1 _ h.2]
lemma small {n} {A : ℕ → ℕ → ℝ} {e} (h : ∀ i<n,∀ j<n, |A i j|≤e) (x) : quad n A x≤∑ i∈range n, (n*e)*x i^2 := by
  refine (le_abs_self _).trans ((abs_quad_le x).trans (sum_le_sum fun i hi=>mul_le_mul_of_nonneg_right ?_ (sq_nonneg _)))
  --> i : ℕ;  hi : i ∈ range n  ⊢ ∑ j ∈ range n, (|A i j| + |A j i|) / 2 ≤ ↑n * e
  refine (sum_le_sum (g:=fun _=>e) fun j hj=>?_).trans (by simp)
  --> j : ℕ;  hj : j ∈ range n  ⊢ (|A i j| + |A j i|) / 2 ≤ e
  rw [mem_range] at hi hj; /-> hi : i < n;  hj : j < n -/ linarith [h i hi j hj,h j hj i hi]
lemma ble (F : Bz.Facts) (t) (ht : t<2) (x : ℕ → ℕ → ℝ) : quad 4096 (bC t) (fun i=>x (blk i) (plc i))≤∑ b∈range 4, quad (bsz b) (bB t b) (x b) := by
  have := small (F.2.2.1 t ht) fun i=>x (blk i) (plc i)
  --> this : (quad 4096 (fun i j => (bC t i j + if i = j then 1e-8 else 0) - if blk i = blk j then bB t (blk i) (plc i) (plc j) else 0) fun i => x (blk i) (plc i)) ≤ ∑ i ∈ range 4096, ↑4096 * 1e-12 * x (blk i) (plc i) ^ 2
  rw [quad_sub,quad_add,quad_diagonal (fun _=>_),←mul_sum,←mul_sum] at this
  --> this : ((quad 4096 (bC t) fun i => x (blk i) (plc i)) + 1e-8 * ∑ i ∈ range 4096, x (blk i) (plc i) ^ 2 - quad 4096 (fun i j => …) fun i => x (blk i) (plc i)) ≤ ↑4096 * 1e-12 * ∑ i ∈ range 4096, x (blk i) (plc i) ^ 2
  have p : 0≤∑ i∈range 4096, x (blk i) (plc i)^2 := sum_nonneg fun _ _=>sq_nonneg _
  have e : quad 4096 (fun i j=>if blk i=blk j then bB t (blk i) (plc i) (plc j) else 0) (fun i=>x (blk i) (plc i))=∑ b∈range 4, quad (bsz b) (bB t b) (x b) := by
    unfold quad; rw [←bsum F]; sc i hi
    --> i : ℕ;  hi : i < 4096
    --> ⊢ ∑ j ∈ range 4096, (fun i => x (blk i) (plc i)) i * … i j * (fun i => x (blk i) (plc i)) j = ∑ j ∈ range (bsz (blk i)), x (blk i) (plc i) * bB t (blk i) (plc i) j * x (blk i) j
    rw [bsum F fun b k=>x (blk i) (plc i)*(if blk i=b then bB t (blk i) (plc i) k else 0)*x b k]
    --> ⊢ ∑ b ∈ range 4, ∑ k ∈ range (bsz b), (x (blk i) (plc i) * if blk i = b then bB t (blk i) (plc i) k else 0) * x b k = …
    simp [(F.1 i hi).1]
  push_cast at this; /-> this : … ≤ 4096 * 1e-12 * … -/ linarith
lemma bblock (F : Bz.Facts) (b) (hb : b<4) (y : ℕ → ℝ) : ∃ x : ℕ → ℝ, quad (bsz b) (bB 1 b) y+quad (bsz b) (bB 0 b) x≤2*∑ i∈range (bsz b), x i*y i := by
  obtain ⟨p,q⟩ := F.2.2.2.1 b hb
  --> p : psd (bsz b) fun i j => bB 0 b i j - if i = j then 1e-8 else 0
  --> q : psd (bsz b) fun i j => bB 0 b i j - bQ b (max i j) (min i j)
  have sy (t i j) : bB t b i j=bB t b j i := by simp only [bB,max_comm,min_comm,eq_comm]
  have e (x y : ℕ → ℝ) (h : ∀ a<bsz b, ∑ i∈range (bsz b), bB 0 b a i*x i=y a) : quad (bsz b) (bB 0 b) x=∑ i∈range (bsz b), x i*y i := by
    sc i hi; /-> i : ℕ;  hi : i < bsz b  ⊢ ∑ j ∈ range (bsz b), x i * bB 0 b i j * x j = x i * y i -/ simp only [←h i hi,mul_sum,mul_assoc]
  obtain ⟨x,hx⟩ := surj (L:=bB 0 b) (by norm_num) p (fun c h=>(e c 0 h).le.trans (by simp)) y
  --> x : ℕ → ℝ;  hx : ∀ a < bsz b, ∑ i ∈ range (bsz b), bB 0 b a i * x i = y a
  have Q (i j) (hi : i<bsz b) (h : j ≤ i) : bQ b i j=∑ k∈range (bsz b),∑ l∈range (bsz b), bB 0 b i k*bB 1 b k l*bB 0 b j l := by
    rw [bQ,if_pos ⟨hi,h⟩,sum_comm]; sc k hk; rw [bP,if_pos ⟨hi,hk⟩,sum_mul]; /-> k : ℕ;  hk : k < bsz b  ⊢ ∑ i_1 ∈ range (bsz b), bB 0 b i i_1 * bB 1 b k i_1 * bB 0 b j k = ∑ x ∈ range (bsz b), bB 0 b i x * bB 1 b x k * bB 0 b j k -/ simp only [sy 1 k]
  have k : quad (bsz b) (bB 1 b) y=quad (bsz b) (fun i j=>bQ b (max i j) (min i j)) x := by
    trans quad (bsz b) (bB 1 b) fun i=>∑ a∈range (bsz b), x a*bB 0 b a i
    --> ⊢ quad (bsz b) (bB 1 b) y = quad (bsz b) (bB 1 b) fun i => ∑ a ∈ range (bsz b), x a * bB 0 b a i
    · have z (i hi) : y i=∑ a∈range (bsz b), x a*bB 0 b a i := (hx i hi).symm.trans (sum_congr rfl fun a _=>by rw [sy,mul_comm])
      sc i hi; sc j hj; /-> i : ℕ;  hi : i < bsz b;  j : ℕ;  hj : j < bsz b  ⊢ y i * bB 1 b i j * y j = (fun i => …) i * bB 1 b i j * (fun i => ∑ a ∈ range (bsz b), x a * bB 0 b a i) j -/ rw [z i hi,z j hj]
    --> ⊢ (quad (bsz b) (bB 1 b) fun i => ∑ a ∈ range (bsz b), x a * bB 0 b a i) = …
    rw [quad_conj]; sc i hi; sc j hj; congr 2; beta_reduce
    --> i : ℕ;  hi : i < bsz b;  j : ℕ;  hj : j < bsz b
    --> ⊢ ∑ i_1 ∈ range (bsz b), ∑ j_1 ∈ range (bsz b), bB 0 b i i_1 * bB 1 b i_1 j_1 * bB 0 b j j_1 = bQ b (max i j) (min i j)
    rw [Q _ _ (max_lt hi hj) min_le_max]
    --> ⊢ … = ∑ k ∈ range (bsz b), ∑ l ∈ range (bsz b), bB 0 b (max i j) k * bB 1 b k l * bB 0 b (min i j) l
    exact (mm (f:=fun i j=>∑ k∈range (bsz b),∑ l∈range (bsz b), bB 0 b i k*bB 1 b k l*bB 0 b j l) (fun i j=>by
      --> hi : i✝ < bsz b;  hj : j✝ < bsz b
      --> ⊢ ∑ k ∈ range (bsz b), ∑ l ∈ range (bsz b), bB 0 b i k * bB 1 b k l * bB 0 b j l = ∑ k ∈ range (bsz b), ∑ l ∈ range (bsz b), bB 0 b j k * bB 1 b k l * bB 0 b i l
      rw [sum_comm]; sc k hk; sc l hl; rw [sy 1]; ring) i j).symm
  exact ⟨x,by linarith [quad_le q x,e x y hx]⟩
lemma baz (F : Bz.Facts) (v : ℕ → ℝ) : ∃ c : ℕ → ℝ, quad 4096 (bA 1) v≤2*∑ i∈range 4096, c i*v i-quad 4096 (bA 0) c := by
  obtain ⟨y,hy⟩ : ∃ y : ℕ → ℕ → ℝ, ∀ i<4096, y (blk i) (plc i)=LL (v ·/2) i :=
    ⟨fun b k=>LL (v ·/2) (Numerics.mem b k),fun i h=>by simp only [F.1 i h]⟩
  have hv (i) (h : i<4096) : v i=LL (fun i=>y (blk i) (plc i)) i := by
    rw [LL,hy i h,hy _ (sw1 h).1,←LL,LL2 _ h]; /-> ⊢ v i = 2 * (v i / 2) -/ ring
  choose! x hx using fun b hb=>bblock F b hb (y b)
  --> x : ℕ → ℕ → ℝ
  --> hx : ∀ b < 4, quad (bsz b) (bB 1 b) (y b) + quad (bsz b) (bB 0 b) (x b) ≤ 2 * ∑ i ∈ range (bsz b), x b i * y b i
  refine ⟨LL fun i=>x (blk i) (plc i),?_⟩
  --> ⊢ quad 4096 (bA 1) v ≤ 2 * ∑ i ∈ range 4096, LL (fun i => x (blk i) (plc i)) i * v i - quad 4096 (bA 0) (LL fun i => x (blk i) (plc i))
  have a : quad 4096 (bA 1) v=quad 4096 (bA 1) (LL fun i=>y (blk i) (plc i)) := by
    unfold quad; sc i hi; sc j hj; /-> i : ℕ;  hi : i < 4096;  j : ℕ;  hj : j < 4096  ⊢ v i * bA 1 i j * v j = LL (fun i => y (blk i) (plc i)) i * bA 1 i j * LL (fun i => y (blk i) (plc i)) j -/ rw [hv i hi,hv j hj]
  have b : ∑ i∈range 4096, x (blk i) (plc i)*LL v i=2*∑ b∈range 4,∑ k∈range (bsz b), x b k*y b k := by
    rw [←bsum F,mul_sum]; sc i hi; simp only [hy i hi,LL]; /-> i : ℕ;  hi : i < 4096  ⊢ x (blk i) (plc i) * (sgn i * v i + v (sw i)) = 2 * (x (blk i) (plc i) * (sgn i * (v i / 2) + v (sw i) / 2)) -/ ring
  have c := sum_le_sum fun b hb=>hx b (mem_range.1 hb)
  --> c : ∑ i ∈ range 4, (quad (bsz i) (bB 1 i) (y i) + quad (bsz i) (bB 0 i) (x i)) ≤ ∑ i ∈ range 4, 2 * ∑ i_1 ∈ range (bsz i), x i i_1 * y i i_1
  rw [sum_add_distrib,←mul_sum] at c
  --> c : ∑ x ∈ range 4, quad (bsz x) (bB 1 x) (y x) + ∑ x_1 ∈ range 4, quad (bsz x_1) (bB 0 x_1) (x x_1) ≤ 2 * ∑ i ∈ range 4, …
  rw [a,bCe,bCe,LLa,b]; /-> ⊢ (2 * quad 4096 (bC 1) fun i => y (blk i) (plc i)) ≤ 2 * (2 * ∑ b ∈ range 4, ∑ k ∈ range (bsz b), x b k * y b k) - 2 * quad 4096 (bC 0) fun i => x (blk i) (plc i) -/ linarith [ble F 0 (by omega) x,ble F 1 (by omega) y]
end W
end
end

-- Module Lo
def Lo.Facts : Prop :=
  (Numerics.psd (128 : ℕ) fun «p» «q» : ℕ => ((Numerics.«dl» «p» «q») - ((Numerics.«dl» («p» % (2 : ℕ)) («q» % (2 : ℕ))) * (Numerics.«pG» («p» / (2 : ℕ)) («q» / (2 : ℕ)))))) ∧
  (Numerics.psd (64 : ℕ) fun «p» «q» : ℕ => ((Numerics.«oms» «p» «q») - (Numerics.«zz1» «p» «q»))) ∧
  True
section
noncomputable section
open QM Finset Numerics
namespace W
def ws (y : Config 2) := 1/‖y 0-y 1‖+0.004-0.175*gs 0.01 0 (y 0-y 1)
lemma gsw {a} (h : 0≤a) {n} (i j : Fin n) : Weight fun y : Config n=>gs a 0 (y i-y j) := by
  obtain ⟨k,hk⟩ : Weight fun y : Config n=>(1:ℝ) := by fun_prop
  refine ⟨k,hk.mono' (Measurable.aestronglyMeasurable (by unfold gs; fun_prop)) (.of_forall fun y=>?_)⟩
  --> y : Config n  ⊢ ‖(fun y => gs a 0 (y i - y j)) y / (1 + ‖y‖) ^ k‖ ≤ (fun y => 1) y / (1 + ‖y‖) ^ k
  unfold gs; rw [Real.norm_of_nonneg (by positivity)]; beta_reduce; gcongr
  --> ⊢ Real.exp (-a * ‖y i - y j - 0‖ ^ 2) ≤ 1
  rw [Real.exp_le_one_iff,neg_mul,neg_nonpos]; /-> ⊢ 0 ≤ a * ‖y i - y j - 0‖ ^ 2 -/ positivity
def Ks (x y : Space) := 0.175*Real.exp (-0.01*‖x-y‖^2)
lemma Ksw {n} (i j : Fin n) : Weight fun y : Config n=>Ks (y i) (y j) := by
  have (f : Config n → ℝ) (h : Weight f) : Weight fun y=>0.175*f y := by fun_prop
  simpa only [gs,sub_zero,Ks] using this _ (gsw (a:=0.01) (by norm_num) i j)
def wp {n} (i j : Fin n) (y : Config n) := 1/‖y i-y j‖+0.004-Ks (y i) (y j)
@[fun_prop] lemma wpw {n} (i j : Fin n) : Weight (wp i j) := by
  have (f : Config n → ℝ) (h : Weight f) : Weight fun y : Config n=>1/‖y i-y j‖+0.004-f y := by fun_prop
  exact this _ (Ksw i j)
lemma pair (FG : G.Facts) (P : Pw.Facts) (B : Bz.Facts) (u : Config 2 → ℝ) (hu : Test u) :
    quad 4096 (bA 1) (fun a=>∫ y, ph (a/64) (y 0)*ph (a%64) (y 1)*u y)≤∫ y, wp 0 1 y*u y^2 := by
  obtain ⟨c,hc⟩ := baz B fun a=>∫ y, ph (a/64) (y 0)*ph (a%64) (y 1)*u y
  --> c : ℕ → ℝ
  --> hc : (quad 4096 (bA 1) fun a => ∫ (y : Config 2), ph (a / 64) (y 0) * ph (a % 64) (y 1) * u y) ≤ (2 * ∑ i ∈ range 4096, c i * ∫ (y : Config 2), ph (i / 64) (y 0) * ph (i % 64) (y 1) * u y) - quad 4096 (bA 0) c
  have ae : ∀ᵐ y : Config 2, 0<(RR ‖y 0-y 1‖)⁻¹ ∧ (RR ‖y 0-y 1‖)⁻¹*u y^2≤wp 0 1 y*u y^2 := ae_distinct.mono fun y h=>by
    --> y : Config 2;  h : ∀ (i j : Fin 2), i ≠ j → y i ≠ y j
    --> ⊢ 0 < (RR ‖y 0 - y 1‖)⁻¹ ∧ (RR ‖y 0 - y 1‖)⁻¹ * u y ^ 2 ≤ wp 0 1 y * u y ^ 2
    have h := norm_sub_pos_iff.2 (h 0 1 (by decide))
    --> h : 0 < ‖y 0 - y 1‖
    exact ⟨inv_pos.2 (by linarith [RRp P h]),mul_le_mul_of_nonneg_right (RRl P h) (sq_nonneg _)⟩
  have J : Integrable fun y=>wp 0 1 y*u y^2 := by fun_prop
  have mu := hu.smooth.continuous.measurable
  --> mu : Measurable u
  have I : Integrable fun y : Config 2=>(RR ‖y 0-y 1‖)⁻¹*u y^2 := J.mono' (Measurable.aestronglyMeasurable (by unfold RR; /-> ⊢ Measurable fun y => (∑ u ∈ range 15, rc u * Real.exp (-rex u * ‖y 0 - y 1‖ ^ 2))⁻¹ * u y ^ 2 -/ fun_prop))
    (ae.mono fun y h=>by rw [Real.norm_of_nonneg (mul_nonneg h.1.le (sq_nonneg _))]; /-> y : Config 2;  h : 0 < (RR ‖y 0 - y 1‖)⁻¹ ∧ (RR ‖y 0 - y 1‖)⁻¹ * u y ^ 2 ≤ wp 0 1 y * u y ^ 2  ⊢ (RR ‖y 0 - y 1‖)⁻¹ * u y ^ 2 ≤ wp 0 1 y * u y ^ 2 -/ exact h.2)
  have t (a) : Trial fun y : Config 2=>ph (a/64) (y 0)*ph (a%64) (y 1) := by fun_prop
  have K (f g : Config 2 → ℝ) (hf : Trial f) (hg : Trial g) : Integrable fun y : Config 2=>RR ‖y 0-y 1‖*(f y*g y) := by
    have (w : Config 2 → ℝ) (h : Weight w) (c : ℝ) : Integrable fun y=>c*w y*(f y*g y) := by fun_prop
    simp only [RRg,sum_mul]; /-> ⊢ Integrable (fun y => ∑ i ∈ range 15, rc i * gs (rex i) 0 (y 0 - y 1) * (f y * g y)) volume -/ exact integrable_finsetSum _ fun k _=>this _ (gsw (rexp0 k) 0 1) _
  have b := bazley (n:=4096) (g:=fun a (y : Config 2)=>ph (a/64) (y 0)*ph (a%64) (y 1)) (ae.mono fun _ h=>h.1) I
    (fun a _=>by have := t a; fun_prop) (fun a _ b _=>by simp only [inv_inv]; exact K _ _ (t a) (t b)) c
  --> b : (2 * ∑ i ∈ range 4096, c i * ∫ (x : Config 2), ph (i / 64) (x 0) * ph (i % 64) (x 1) * u x) - quad 4096 (fun i j => ∫ (x : Config 2), (RR ‖x 0 - x 1‖)⁻¹⁻¹ * (ph (i / 64) (x 0) * ph (i % 64) (x 1) * (ph (j / 64) (x 0) * ph (j % 64) (x 1)))) c ≤ ∫ (x : Config 2), (RR ‖x 0 - x 1‖)⁻¹ * u x ^ 2
  simp only [inv_inv] at b
  --> b : … - quad 4096 (fun i j => ∫ (x : Config 2), RR ‖x 0 - x 1‖ * …) c ≤ …
  rw [quad_congr (B:=bA 0)] at b
  --> b : … - quad 4096 (bA 0) c ≤ …
  · exact hc.trans (b.trans (integral_mono_ae I J (ae.mono fun _ h=>h.2)))
  --> ⊢ ∀ i < 4096, ∀ j < 4096, ∫ (x : Config 2), RR ‖x 0 - x 1‖ * (ph (i / 64) (x 0) * ph (i % 64) (x 1) * (ph (j / 64) (x 0) * ph (j % 64) (x 1))) = bA 0 i j
  intro i hi j hj
  --> i : ℕ;  hi : i < 4096;  j : ℕ;  hj : j < 4096
  rw [(integral_two_particles (K _ _ (t i) (t j))).1,bA,if_pos rfl,ri5e FG (by omega) (by omega) (by omega) (by omega),EI]
  --> ⊢ ∫ (y : Space) (z : Space), RR ‖![y, z] 0 - ![y, z] 1‖ * (ph (i / 64) (![y, z] 0) * ph (i % 64) (![y, z] 1) * (ph (j / 64) (![y, z] 0) * ph (j % 64) (![y, z] 1))) = ∫ (x : Space) (y : Space), ph (i / 64) x * ph (j / 64) x * (ph (i % 64) y * ph (j % 64) y) * RR ‖x - y‖
  congr 1; ext x; congr 1; ext y; simp only [Matrix.cons_val_zero,Matrix.cons_val_one]; /-> x y : Space  ⊢ RR ‖x - y‖ * (ph (i / 64) x * ph (i % 64) y * (ph (j / 64) x * ph (j % 64) y)) = … -/ ring
lemma qd2 (n A x) : quad n A x=∑ i∈range n,∑ j∈range n, A i j*(x i*x j) := by sc i hi; sc j hj; ring
lemma ptw (x : Config 6) : lowE+zz0+6*(mass+vsh 0+vsh 1+vsh 2)+∑ i, v1 (x i)+∑ i,∑ j∈Iio i, wp i j x≤(molecule 6 3 (dilated 0.83 nuclei)).potential x := by
  have K : PosKernel Ks := (posKernel_gaussian (a:=0.01) (by norm_num)).const_mul (by norm_num)
  have o := K.onsager x (range (nv 3)) (fun u=>vc 3 u/0.175) fun u=>pt (sx u) (sy u) 0
  --> o : ∑ i, (∑ a ∈ range (nv 3), vc 3 a / 0.175 * Ks (x i) (pt (sx a) (sy a) 0) - Ks (x i) (x i) / 2) - (∑ a ∈ range (nv 3), ∑ b ∈ range (nv 3), vc 3 a / 0.175 * Ks (pt (sx a) (sy a) 0) (pt (sx b) (sy b) 0) * (vc 3 b / 0.175)) / 2 ≤ ∑ i, ∑ j < i, Ks (x i) (x j)
  have a (y) : ∑ u∈range (nv 3), vc 3 u/0.175*Ks y (pt (sx u) (sy u) 0)=VV 3 y := by
    sc u hu; simp only [Ks,gs,vi,vx,vy,ve,if_true,abs_of_pos (show (0:ℝ)<0.01 by norm_num)]; /-> u : ℕ;  hu : u < nv 3  ⊢ vc 3 u / 0.175 * (0.175 * Real.exp (-1e-2 * ‖y - pt (sx u) (sy u) 0‖ ^ 2)) = vc 3 u * Real.exp (-1e-2 * ‖y - pt (sx u) (sy u) 0‖ ^ 2) -/ ring
  have b (y) : Ks y y=0.175 := by simp [Ks]
  have c : ∑ i : Fin 6,∑ j∈Iio i, (0.004:ℝ)=15*0.004 := by simp [Fin.sum_univ_succ]; /-> ⊢ 4e-3 + ((1 + 1) * 4e-3 + ((1 + 1 + 1) * 4e-3 + ((1 + 1 + 1 + 1) * 4e-3 + (1 + 1 + 1 + 1 + 1) * 4e-3))) = 15 * 4e-3 -/ norm_num
  have d : ∑ i : Fin 6, (0.175/2:ℝ)=3*0.175 := by norm_num
  simp only [a,b,sum_sub_distrib,d] at o
  --> o : ∑ x_1, VV 3 (x x_1) - 3 * 0.175 - … ≤ ∑ i, ∑ j < i, Ks (x i) (x j)
  simp only [pote,lowE,wp,v1,cn,sum_add_distrib,sum_sub_distrib,c,Ks,pt_d] at o ⊢
  --> o : ∑ x_1, VV 3 (x x_1) - 3 * 0.175 - (∑ x ∈ range (nv 3), ∑ x_1 ∈ range (nv 3), vc 3 x / 0.175 * (0.175 * Real.exp (-1e-2 * d2 (sx x) (sy x) 0 (sx x_1) (sy x_1) 0)) * (vc 3 x_1 / 0.175)) / 2 ≤ ∑ i, ∑ j < i, 0.175 * Real.exp (-1e-2 * ‖x i - x j‖ ^ 2)
  --> ⊢ (long)
  linarith
lemma lower (FG : G.Facts) (O : One.Facts) (P : Pw.Facts) (S : Sd.Facts) (B : Bz.Facts) (F : Lo.Facts) : lowE≤curve 0.83 := by
  refine (regular_molecule ..).le_groundEnergy_iff_states.2 fun ψ ⟨h1,h2,hP,hn⟩=>?_
  --> ψ : (Fin 6 → Space) → ℝ;  x✝ : (molecule 6 3 (dilated 0.83 nuclei)).IsState ψ;  h1 : ContDiff ℝ (↑⊤) ψ
  --> h2 : HasCompactSupport ψ;  hP : (molecule 6 3 (dilated 0.83 nuclei)).Allowed ψ
  --> hn : ∫ (x : Fin 6 → Space), ψ x ^ 2 = 1  ⊢ lowE ≤ (molecule 6 3 (dilated 0.83 nuclei)).energy ψ
  have T : Test ψ := ⟨h1,h2⟩
  have pg (p q) : pG p q=∫ y, ph p y*ph q y := by
    simp only [ph,combine]; rw [integral_sum_mul_sum _ _ _ _ (fun _ _ _ _=>by fun_prop)]; /-> ⊢ pG p q = ∑ i ∈ range 119, ∑ j ∈ range 119, (pC p i * ∫ (x : Space), bs (nB + i) x * bs (nB + j) x) * pC q j -/ simp only [pG,pS,bs_ov]
  obtain ⟨m,m1,m2⟩ := exists_spinOrbitals (n:=128) (up:=3) (·%2) (f:=fun p=>ph (p/2)) (by omega) hP T.trial.rapid hn (fun _ _=>(pht _).rapid)
    (psd_congr F.1 fun p _ q _=>by simp only [pg,dl,SpinOrbitals.δ,Nat.cast_one,Nat.cast_zero])
  --> m : SpinOrbitals (fun x => x % 2) (spinCount 6 3)
  --> m1 : ∀ p < 128, ∀ q < 128, p % 2 = q % 2 → m.γ p q = spinRdm₁ 3 ψ (p % 2) (ph (p / 2)) (ph (q / 2))
  --> m2 : ∀ p < 128, ∀ q < 128, ∀ r < 128, ∀ s < 128, p % 2 = r % 2 → q % 2 = s % 2 → m.Γ p q r s = spinRdm₂ 3 ψ (p % 2) (q % 2) (ph (p / 2)) (ph (q / 2)) (ph (r / 2)) (ph (s / 2))
  have z (p) {a} (h : a<2) : (2*p+a)/2=p ∧ (2*p+a)%2=a := by omega
  have o := sum_le_sum fun s (_ : s∈range 2)=>lift_spin (up:=3) (t:=range 64) (M:=fun p q=> -zz1 p q) (f:=ph) (e:= -(mass+vsh 0+vsh 1+vsh 2)) s (by omega) T v1w (fun _ _=>(pht _).rapid) fun u hu=>by
    --> s : ℕ;  x✝ : s ∈ range 2;  u : Space → ℝ;  hu : Test u
    --> ⊢ -(mass + vsh 0 + vsh 1 + vsh 2) * ∫ (y : Space), u y ^ 2 ≤ form₁ v1 u u + ∑ a ∈ range 64, ∑ b ∈ range 64, -zz1 a b * ((∫ (y : Space), ph a y * u y) * ∫ (y : Space), ph b y * u y)
    have := (quad_le F.2.1 _).trans (one1 O P hu)
    --> this : (quad 64 zz1 fun p => ∫ (x : Space), ph p x * u x) ≤ form₁ v1 u u + (mass + vsh 0 + vsh 1 + vsh 2) * ∫ (x : Space), u x ^ 2
    rw [qd2] at this; simp only [neg_mul,sum_neg_distrib]; /-> this : ∑ i ∈ range 64, ∑ j ∈ range 64, zz1 i j * ((∫ (x : Space), ph i x * u x) * ∫ (x : Space), ph j x * u x) ≤ …  ⊢ -((mass + vsh 0 + vsh 1 + vsh 2) * ∫ (y : Space), u y ^ 2) ≤ form₁ v1 u u + -∑ x ∈ range 64, ∑ x_1 ∈ range 64, zz1 x x_1 * ((∫ (y : Space), ph x y * u y) * ∫ (y : Space), ph x_1 y * u y) -/ linarith
  --> o : ∑ i ∈ range 2, ((↑(spinCount 6 3 i) * -(mass + vsh 0 + vsh 1 + vsh 2) * ∫ (x : Config 6), ψ x ^ 2) - ∑ a ∈ range 64, ∑ b ∈ range 64, -zz1 a b * spinRdm₁ 3 ψ i (ph a) (ph b)) ≤ ∑ i ∈ range 2, ∑ i with spin 3 i = i, ((∫ (x : Config 6), gradSqOf i ψ x) / 2 + ∫ (x : Config 6), v1 (x i) * ψ x ^ 2)
  rw [←sum_by_spin] at o
  --> o : ∑ i ∈ range 2, ((↑(spinCount 6 3 i) * -(mass + vsh 0 + vsh 1 + vsh 2) * ∫ (x : Config 6), ψ x ^ 2) - ∑ a ∈ range 64, ∑ b ∈ range 64, -zz1 a b * spinRdm₁ 3 ψ i (ph a) (ph b)) ≤ ∑ i, ((∫ (x : Config 6), gradSqOf i ψ x) / 2 + ∫ (x : Config 6), v1 (x i) * ψ x ^ 2)
  have e1 : ∑ p∈range 64,∑ r∈range 64, zz1 p r*g1 m p r=∑ p∈range 64,∑ r∈range 64, zz1 p r*∑ a∈range 2, spinRdm₁ 3 ψ a (ph p) (ph r) := by
    sc p hp; sc r hr; congr 1; sc a ha; rw [m1 _ (by omega) _ (by omega) (by omega)]; /-> p : ℕ;  hp : p < 64;  r : ℕ;  hr : r < 64;  a : ℕ;  ha : a < 2  ⊢ spinRdm₁ 3 ψ ((2 * p + a) % 2) (ph ((2 * p + a) / 2)) (ph ((2 * r + a) / 2)) = spinRdm₁ 3 ψ a (ph p) (ph r) -/ simp only [z _ ha]
  have t := sum_le_sum fun s (_ : s∈range 2)=>sum_le_sum fun t (_ : t∈range 2)=>lift_pairs (up:=3) (I:=range 4096) (M:=bA 1) (f:=fun a=>ph (a/64)) (g:=fun a=>ph (a%64)) s t hP T (wpw 0 1)
    (fun _ _=>⟨(pht _).rapid,(pht _).rapid⟩) fun u hu _=>by have := pair FG P B u hu; rwa [qd2] at this
  --> t : ∑ i ∈ range 2, ∑ i_1 ∈ range 2, ∑ a ∈ range 4096, ∑ b ∈ range 4096, bA 1 a b * spinRdm₂ 3 ψ i i_1 (ph (a / 64)) (ph (a % 64)) (ph (b / 64)) (ph (b % 64)) ≤ ∑ i ∈ range 2, ∑ i_1 ∈ range 2, ∑ i with spin 3 i = i, ∑ j with spin 3 j = i_1 ∧ j ≠ i, ∫ (x : Config 6), wp 0 1 ![x i, x j] * ψ x ^ 2
  rw [←sum_pairs_by_spin] at t
  --> t : … ≤ ∑ i, ∑ j < i, ((∫ (x : Config 6), wp 0 1 ![x i, x j] * ψ x ^ 2) + ∫ (x : Config 6), wp 0 1 ![x j, x i] * ψ x ^ 2)
  have w (i j : Fin 6) : (∫ x, wp 0 1 ![x i,x j]*ψ x^2)+(∫ x, wp 0 1 ![x j,x i]*ψ x^2)=2*∫ x, wp i j x*ψ x^2 := by
    have (x : Config 6) := norm_sub_rev (x j) (x i)
    --> this : ∀ (x : Config 6), ‖x j - x i‖ = ‖x i - x j‖
    simp only [wp,Ks,Matrix.cons_val_zero,Matrix.cons_val_one,this,two_mul]
  simp only [w,←mul_sum] at t
  --> t : … ≤ 2 * ∑ i, ∑ i_1 < i, ∫ (x : Config 6), wp i i_1 x * ψ x ^ 2
  have e2 : ∑ i∈range 4096,∑ j∈range 4096, bA 1 i j*∑ a∈range 2,∑ b∈range 2, spinRdm₂ 3 ψ a b (ph (i/64)) (ph (i%64)) (ph (j/64)) (ph (j%64))=2*S4 64 fun p q r s=>zz2 p q r s*g2 m p q r s := by
    trans S4 64 fun p q r s=>(zz2 p q r s+zz2 q p s r+zz2 r s p q+zz2 s r q p)/2*g2 m p q r s
    --> ⊢ … = S4 64 fun p q r s => (zz2 p q r s + zz2 q p s r + zz2 r s p q + zz2 s r q p) / 2 * g2 m p q r s
    · simp only [flat]; sc p hp; sc q hq; sc r hr; sc s hs
      --> p : ℕ;  hp : p < 64;  q : ℕ;  hq : q < 64;  r : ℕ;  hr : r < 64;  s : ℕ;  hs : s < 64
      --> ⊢ bA 1 (p * 64 + q) (r * 64 + s) * ∑ a ∈ range 2, ∑ b ∈ range 2, spinRdm₂ 3 ψ a b (ph ((p * 64 + q) / 64)) (ph ((p * 64 + q) % 64)) (ph ((r * 64 + s) / 64)) (ph ((r * 64 + s) % 64)) = (fun p q r s => …) p q r s
      simp only [bA,one_ne_zero,if_false,dm hq,dm hs]; congr 1; sc a ha; sc b hb
      --> a : ℕ;  ha : a < 2;  b : ℕ;  hb : b < 2
      --> ⊢ spinRdm₂ 3 ψ a b (ph p) (ph q) (ph r) (ph s) = m.Γ (2 * p + a) (2 * q + b) (2 * r + a) (2 * s + b)
      rw [m2 _ (by omega) _ (by omega) _ (by omega) _ (by omega) (by omega) (by omega)]; /-> ⊢ … = spinRdm₂ 3 ψ ((2 * p + a) % 2) ((2 * q + b) % 2) (ph ((2 * p + a) / 2)) (ph ((2 * q + b) / 2)) (ph ((2 * r + a) / 2)) (ph ((2 * s + b) / 2)) -/ simp only [z _ ha,z _ hb]
    --> ⊢ (S4 64 fun p q r s => (zz2 p q r s + zz2 q p s r + zz2 r s p q + zz2 s r q p) / 2 * g2 m p q r s) = …
    have a (f : ℕ → ℕ → ℕ → ℕ → ℝ) : S4 64 (fun p q r s=>f q p s r*g2 m p q r s)=S4 64 fun p q r s=>f p q r s*g2 m p q r s := by
      rw [S4a,S4c]; sc p hp; sc q hq; sc r hr; sc s hs; beta_reduce; /-> p : ℕ;  hp : p < 64;  q : ℕ;  hq : q < 64;  r : ℕ;  hr : r < 64;  s : ℕ;  hs : s < 64  ⊢ f p q r s * g2 m q p s r = f p q r s * g2 m p q r s -/ rw [g2s]
    have b : S4 64 (fun p q r s=>zz2 r s p q*g2 m p q r s)=S4 64 fun p q r s=>zz2 p q r s*g2 m p q r s := by
      rw [S4t]; sc p hp; sc q hq; sc r hr; sc s hs; beta_reduce; congr 1; sc a ha; sc b hb; /-> p : ℕ;  hp : p < 64;  q : ℕ;  hq : q < 64;  r : ℕ;  hr : r < 64;  s : ℕ;  hs : s < 64;  a : ℕ;  ha : a < 2;  b : ℕ;  hb : b < 2  ⊢ m.Γ (2 * r + a) (2 * s + b) (2 * p + a) (2 * q + b) = m.Γ (2 * p + a) (2 * q + b) (2 * r + a) (2 * s + b) -/ rw [m.Γ_comm]
    have c := a zz2; have d := a fun p q r s=>zz2 r s p q
    --> c : (S4 64 fun p q r s => zz2 q p s r * g2 m p q r s) = S4 64 fun p q r s => zz2 p q r s * g2 m p q r s
    --> d : (S4 64 fun p q r s => zz2 s r q p * g2 m p q r s) = S4 64 fun p q r s => zz2 r s p q * g2 m p q r s
    simp only [S4,div_mul_eq_mul_div,←sum_div,add_mul,sum_add_distrib] at b c d ⊢; linarith only [b,c,d]
  have TT (w : Config 6 → ℝ) (h : Weight w) : Integrable fun x=>w x*ψ x^2 := by fun_prop
  have W1 : Weight fun x : Config 6=>lowE+zz0+6*(mass+vsh 0+vsh 1+vsh 2)+∑ i, v1 (x i)+∑ i,∑ j∈Iio i, wp i j x := by fun_prop
  have v := integral_mono (μ:=(volume : MeasureTheory.Measure (Config 6))) (TT _ W1) (TT _ (Weight.molecule 3 (dilated 0.83 nuclei))) fun x=>mul_le_mul_of_nonneg_right (ptw x) (sq_nonneg (ψ x))
  --> v : ∫ (x : Config 6), (lowE + zz0 + 6 * (mass + vsh 0 + vsh 1 + vsh 2) + ∑ i, v1 (x i) + ∑ i, ∑ j < i, wp i j x) * ψ x ^ 2 ≤ ∫ (x : Config 6), (molecule 6 3 (dilated 0.83 nuclei)).potential x * ψ x ^ 2
  simp (disch := fun_prop) only [add_mul,sum_mul,integral_add,integral_finsetSum,integral_const_mul,hn] at v
  --> v : (lowE * 1 + zz0 * 1 + 6 * (mass + vsh 0 + vsh 1 + vsh 2) * 1 + ∑ i, ∫ (a : Config 6), v1 (a i) * ψ a ^ 2) + ∑ x, ∑ i < x, ∫ (a : Config 6), wp x i a * ψ a ^ 2 ≤ …
  have s := sdp m S
  --> s : 0 ≤ (S4 64 fun p q r s => zz2 p q r s * g2 m p q r s) + ∑ p ∈ range 64, ∑ r ∈ range 64, zz1 p r * g1 m p r + zz0
  rw [energy_eq (Weight.molecule ..) T.trial]
  --> ⊢ lowE ≤ ∑ i, (∫ (x : Config 6), gradSqOf i ψ x) / (2 * ….mass i) + ∫ (x : Fin 6 → Space), (molecule 6 3 (dilated 0.83 nuclei)).potential x * ψ x ^ 2
  simp only [s2,mul_add,sum_add_distrib,neg_mul,sum_neg_distrib,hn,←sum_div,show spinCount 6 3 0=3 from rfl,show spinCount 6 3 1=3 from rfl,Nat.cast_ofNat] at o t e1 e2
  --> o : 3 * -(mass + vsh 0 + vsh 1 + vsh 2) * 1 - -∑ x ∈ range 64, ∑ x_1 ∈ range 64, zz1 x x_1 * spinRdm₁ 3 ψ 0 (ph x) (ph x_1) + (3 * -(mass + vsh 0 + vsh 1 + vsh 2) * 1 - -∑ x ∈ range 64, ∑ x_1 ∈ range 64, zz1 x x_1 * spinRdm₁ 3 ψ 1 (ph x) (ph x_1)) ≤ (∑ i, ∫ (x : Config 6), gradSqOf i ψ x) / 2 + ∑ x, ∫ (x_1 : Config 6), v1 (x_1 x) * ψ x_1 ^ 2
  --> e1 : … = ∑ x ∈ range 64, ∑ x_1 ∈ range 64, zz1 x x_1 * spinRdm₁ 3 ψ 0 (ph x) (ph x_1) + ∑ x ∈ range 64, ∑ x_1 ∈ range 64, zz1 x x_1 * spinRdm₁ 3 ψ 1 (ph x) (ph x_1)
  simp only [show ∀ i, (molecule 6 3 (dilated 0.83 nuclei)).mass i=1 from fun _=>rfl,←sum_div]
  --> ⊢ lowE ≤ (∑ i, ∫ (x : Config 6), gradSqOf i ψ x) / (2 * 1) + …
  linarith only [o,t,e1,e2,s,v]
end W
end
end

-- Module Up
def Up.Facts : Prop :=
  (((0 : ℕ) < (Numerics.«uG»)) ∧ (((Numerics.«ue» (0 : ℕ)) ≤ (0.83 : ℝ)) ∧ (((1.2 : ℝ) ≤ (Numerics.«ue» (Numerics.«uG»))) ∧ ((Numerics.«uB») ≤ (0 : ℝ))))) ∧
  (∀ «g» : ℕ, «g» < (Numerics.«uG») → (((0 : ℝ) < (Numerics.«ut» «g»)) ∧ (((Numerics.«un» «g») ≤ (128 : ℕ)) ∧ (((Numerics.«uM» «g») ≤ (128 : ℕ)) ∧ ((∀ «i» : ℕ, «i» < (Numerics.«uM» «g») → ((0 : ℝ) < (Numerics.«uW» «g» «i» «i»))) ∧ (∀ «I» : ℕ, «I» < (Numerics.«uD» «g») → (∀ «i» : ℕ, «i» < (6 : ℕ) → (((Numerics.«ud» «g» «I» «i») < (Numerics.«uM» «g»)) ∧ ((Numerics.«grp» «g» (Numerics.«ud» «g» «I» «i»)) = («i» % (3 : ℕ))))))))))) ∧
  ((Numerics.«uall» (Numerics.«uG»)) < (0 : ℝ)) ∧
  True
section
noncomputable section
open QM Finset Numerics
namespace W
lemma boe (x) : bo x=boys 0 x := …  -- left out, as it's much like another proof
lemma hc0 (p) (A B : Space) : hermiteCoulomb 0 p 0 (A-B)=boys 0 (p*‖A-B‖^2) := by
  rw [show (0 : Fin 3 → ℕ)=![0,0,0] by decide,hermiteCoulomb_zero,nsq]; simp
def vn (t s : ℝ) (x : Space) := ∑ a∈range 3, -s*nZ a*(1/‖x-pt (t*nX a) (t*nY a) 0‖)
@[fun_prop] lemma vnw (t s) : Weight (vn t s) := by unfold vn; /-> ⊢ Weight fun x => ∑ a ∈ range 3, -s * nZ a * (1 / ‖x - pt (t * nX a) (t * nY a) 0‖) -/ fun_prop
lemma hcoe (t s i j) : hco t s i j=form₁ (vn t s) (bs i) (bs j) := by
  rw [bs_green i (vnw t s) (bs_t j),hco]; congr 1
  --> ⊢ kif (al i) (al j) (dij i j) = ∫ (x : Space), tb i x * bs j x
  · unfold tb bs; rw [(tg_ov (alp i) (alp j) _ _).1,pt_d]; /-> ⊢ kif (al i) (al j) (dij i j) = kif (al i) (al j) (d2 (gx i) (gy i) (gz i) (gx j) (gy j) (gz j)) -/ rfl
  --> ⊢ ∑ a ∈ range 3, -s * nZ a * (kk i j * (2 * Real.pi / (al i + al j) * bo ((al i + al j) * d2 (px i j) (py i j) (pz i j) (t * nX a) (t * nY a) 0))) = ∫ (x : Space), vn t s x * (bs i x * bs j x)
  simp only [vn,sum_mul]; rw [integral_finsetSum _ (fun _ _=>by fun_prop)]; sc a ha
  --> a : ℕ;  ha : a < 3
  --> ⊢ … = ∫ (a_1 : Space), -s * nZ a * (1 / ‖a_1 - pt (t * nX a) (t * nY a) 0‖) * (bs i a_1 * bs j a_1)
  rw [boe,←pt_d,←hc0,←hermiteGauss_coulomb (alp2 i j)]
  --> ⊢ -s * nZ a * (kk i j * ∫ (x : Space), 1 / ‖x - pt (t * nX a) (t * nY a) 0‖ * hermiteGauss (al i + al j) 0 (pt (px i j) (py i j) (pz i j) - x)) = …
  simp only [←integral_const_mul,gs_h,bs_mul]; congr 1; ext x; /-> x : Space  ⊢ -s * nZ a * (kk i j * (… * gs (al i + al j) (pt (px i j) (py i j) (pz i j)) x)) = -s * nZ a * (1 / ‖x - pt (t * nX a) (t * nY a) 0‖) * (kk i j * gs (al i + al j) (pt (px i j) (py i j) (pz i j)) x) -/ ring
def cg (i j k l : ℕ) := kk i j*kk k l*cou i j k l (d2 (px i j) (py i j) (pz i j) (px k l) (py k l) (pz k l))
lemma cge (i j k l) : cg i j k l=EI (1/·) (bs i) (bs j) (bs k) (bs l) := by
  rw [EIb]; simp only [mul_one_div]; rw [hermiteGauss_repulsion (alp2 i j) (alp2 k l)]
  --> ⊢ cg i j k l = kk i j * kk k l * (2 * Real.pi ^ 2 * √(Real.pi / (al i + al j + (al k + al l))) / ((al i + al j) * (al k + al l)) * ((-1) ^ (0 0 + 0 1 + 0 2) * hermiteCoulomb 0 ((al i + al j) * (al k + al l) / (al i + al j + (al k + al l))) (0 + 0) (pt (px i j) (py i j) (pz i j) - pt (px k l) (py k l) (pz k l))))
  simp [hc0,pt_d,cg,cou,boe]
lemma cgs (i j k l) : cg i j k l=cg k l i j := by
  simp only [cg,cou]; rw [d2c,mul_comm (kk i j),add_comm (al i+al j),mul_comm (al i+al j)]
def PP (d : Fin 6 → ℝ) (i j : ℕ) := ∏ m : Fin 6, if m.1=i ∨ m.1=j then 1 else d m
lemma cof1 (d : Fin 6 → ℝ) (i k) : cofactor (Matrix.diagonal d) i k=PP d i i*if k=i then 1 else 0 := by
  have := Slater.cofactor_of_inverse (s:=1) (t:=1) (mul_one _) i k
  --> this : cofactor 1 i k = Matrix.det 1 * 1 k i
  simp only [Matrix.det_one,one_mul,Matrix.one_apply] at this
  --> this : cofactor 1 i k = if k = i then 1 else 0
  rw [←this,cofactor,cofactor,PP,←Matrix.det_mul_column]; congr 1; ext a b
  --> a b : Fin 6
  --> ⊢ (Matrix.diagonal d).updateRow i (Pi.single k 1) a b = Matrix.of (fun i_1 j => (if ↑i_1 = ↑i ∨ ↑i_1 = ↑i then 1 else d i_1) * Matrix.updateRow 1 i (Pi.single k 1) i_1 j) a b
  by_cases h : a=i <;> simp [h,Matrix.diagonal_apply,Matrix.one_apply,Fin.val_inj]
lemma cof2 (d : Fin 6 → ℝ) (i k j l) : cofactor₂ (Matrix.diagonal d) i k j l=PP d i j*((if k=i then 1 else 0)*(if l=j then 1 else 0)-(if k=j then 1 else 0)*(if l=i then 1 else 0)) := by
  have := Slater.cofactor₂_of_inverse (s:=1) (t:=1) (mul_one _) i k j l
  --> this : cofactor₂ 1 i k j l = Matrix.det 1 * (1 k i * 1 l j - 1 k j * 1 l i)
  simp only [Matrix.det_one,one_mul,Matrix.one_apply] at this
  --> this : cofactor₂ 1 i k j l = ((if k = i then 1 else 0) * if l = j then 1 else 0) - (if k = j then 1 else 0) * if l = i then 1 else 0
  rw [←this]; unfold cofactor₂; split_ifs
  --> h✝ : j = i  ⊢ 0 = PP d ↑i ↑j * 0
  · simp
  --> h✝ : ¬j = i
  --> ⊢ cofactor ((Matrix.diagonal d).updateRow i (Pi.single k 1)) j l = PP d ↑i ↑j * cofactor (Matrix.updateRow 1 i (Pi.single k 1)) j l
  rw [cofactor,cofactor,PP,←Matrix.det_mul_column]; congr 1; ext a b
  --> a b : Fin 6
  --> ⊢ ….updateRow j (Pi.single l 1) a b = Matrix.of (fun i_1 j_1 => (if ↑i_1 = ↑i ∨ ↑i_1 = ↑j then 1 else d i_1) * ….updateRow j (Pi.single l 1) i_1 j_1) a b
  simp only [Matrix.of_apply,Matrix.updateRow_apply,Matrix.diagonal_apply,Matrix.one_apply,Fin.val_inj]
  --> ⊢ (if a = j then Pi.single l 1 b else if a = i then Pi.single k 1 b else if a = b then d a else 0) = (if a = i ∨ a = j then 1 else d a) * if a = j then Pi.single l 1 b else if a = i then Pi.single k 1 b else if a = b then 1 else 0
  clear this; split_ifs <;> simp_all
def SS (t s : ℝ) : Particles 6 := ⟨fun _=>1,fun x=>s*(molecule 6 3 (dilated t nuclei)).potential x,Pauli 3⟩
lemma SSr (t s) : Regular (SS t s) := Mild.regular (by simp only [SS,molecule]; fun_prop) (fun _=>one_pos) (sector_pauli 3)
lemma SSc {t s} (hs : 0<s) : (SS t s).groundEnergy=s^2*curve (s*t) := …  -- left out, as it's proved elsewhere
def orb (g : ℕ) : ℕ → Space → ℝ := combine (un g) (fun i=>bs (uo g+i)) (uU g)
@[fun_prop] lemma orbt (g i) : Trial (orb g i) := by unfold orb combine; /-> ⊢ Trial fun y => ∑ p ∈ range (un g), uU g i p * (fun i => bs (uo g + i)) p y -/ fun_prop
def dt (g I : ℕ) : Config 6 → ℝ := slater 3 fun i=>orb g (ud g I i)
@[fun_prop] lemma dtt (g I) : Trial (dt g I) := trial_slater fun _=>orbt ..
def ee (g) := x5 (un g) (fun i j k l=>cg (uo g+i) (uo g+j) (uo g+k) (uo g+l)) (uU g)
def el (g : ℕ) (s : ℝ) (I J : ℕ) : ℝ := (s*nrep (ut g)-uB*s^2)*uP g I J 6 6+
  (∑ i∈range 6, (∑ p∈range (un g),∑ q∈range (un g), uU g (ud g I i) p*hco (ut g) s (uo g+p) (uo g+q)*uU g (ud g J i) q)*uP g I J i i)+
  (∑ i∈range 6,∑ j∈range 6, if j=i ∨ uP g I J i j=0 then 0 else s*uP g I J i j*(ee g (ud g I i) (ud g J i) (ud g I j) (ud g J j)-dl (i/3) (j/3)*ee g (ud g I i) (ud g J j) (ud g I j) (ud g J i)))/2
def enn (g s) := quad (uD g) (el g s) (uc g)
lemma uchke (g) : uchk g=max (enn g (ue g/ut g)) (enn g (ue (g+1)/ut g)) := rfl
lemma ele (FG : G.Facts) (F : Up.Facts) {g I J} (hg : g<uG) (hI : I<uD g) (hJ : J<uD g) (s) :
    el g s I J=form (SS (ut g) s) (dt g I) (dt g J)-uB*s^2*∫ x, dt g I x*dt g J x := by
  obtain ⟨-,hn,hM,pos,hd⟩ := F.2.1 g hg
  --> hn : un g ≤ 128;  hM : uM g ≤ 128;  pos : ∀ i < uM g, 0 < uW g i i
  --> hd : ∀ I < uD g, ∀ i < 6, ud g I i < uM g ∧ grp g (ud g I i) = i % 3
  have O : Orbitals (uM g) (orb g) := orbitals_of_gramSchmidt (fun _ _=>bs_t _) (uS g) (uC g) (uW g) (fun _ _ _ _=>bs_ov ..)
    (fun j _ i _=>by rw [uW]; rfl) (fun i p=>by rw [uU]) pos
  let d (i : Fin 6) : ℝ := if ud g I i=ud g J i then 1 else 0
  have hs (i k : Fin 6) : Matrix.diagonal d i k=sameSpin 3 i k*∫ y, orb g (ud g I i) y*orb g (ud g J k) y := by
    obtain ⟨a,b⟩ := hd I hI i i.2; obtain ⟨c,e⟩ := hd J hJ k k.2
    --> a : ud g I ↑i < uM g;  b : grp g (ud g I ↑i) = ↑i % 3;  c : ud g J ↑k < uM g
    --> e : grp g (ud g J ↑k) = ↑k % 3
    rw [O.overlap _ a _ c]
    --> ⊢ Matrix.diagonal d i k = sameSpin 3 i k * if ud g I ↑i = ud g J ↑k then 1 else 0
    by_cases h : i=k
    --> h : i = k
    · simp [h,sameSpin,d]
    --> h : ¬i = k
    rw [Matrix.diagonal_apply_ne _ h,sameSpin]; split_ifs with u v
    --> u : ↑i < 3 ↔ ↑k < 3;  v : ud g I ↑i = ud g J ↑k  ⊢ 0 = 1 * 1
    · rw [v] at b; /-> b : grp g (ud g J ↑k) = ↑i % 3 -/ omega
    --> u : ↑i < 3 ↔ ↑k < 3;  v : ¬ud g I ↑i = ud g J ↑k  ⊢ 0 = 1 * 0
    all_goals simp
  have P (i j) : (uP g I J i j:ℝ)=PP d i j := by
    rw [uP,prod_range,Nat.cast_prod]; refine prod_congr rfl fun m _=>?_
    --> m : Fin 6;  x✝ : m ∈ univ
    --> ⊢ ↑(if ↑m = i ∨ ↑m = j ∨ ud g I ↑m = ud g J ↑m then 1 else 0) = if ↑m = i ∨ ↑m = j then 1 else d m
    simp only [d,←or_assoc]; /-> ⊢ ↑(if (↑m = i ∨ ↑m = j) ∨ ud g I ↑m = ud g J ↑m then 1 else 0) = if ↑m = i ∨ ↑m = j then 1 else if ud g I ↑m = ud g J ↑m then 1 else 0 -/ by_cases h : m.1=i ∨ m.1=j <;> simp [h]
  have E := elements_form (S:=SS (ut g) s) (c:=s*nrep (ut g)) (v:=vn (ut g) s) (w:=fun y z=>s*(1/‖y-z‖)) (fun _=>rfl)
    ⟨fun x=>by simp only [SS,pote,vn,mul_add,mul_sum,neg_mul,mul_neg,mul_assoc],fun _ _=>by rw [norm_sub_rev],vnw _ _,by intros; /-> i✝ j✝ : Fin n✝  ⊢ Weight fun x => s * (1 / ‖x i✝ - x j✝‖) -/ fun_prop⟩
  --> E : Elements (form (SS (ut g) s)) (s * nrep (ut g)) (form₁ (vn (ut g) s)) fun ρ σ => ∫ (y : Space) (z : Space), ρ y * σ z * (s * (1 / ‖y - z‖))
  have X (i k j l : Fin 6) : ∫ y,∫ z, (orb g (ud g I i)*orb g (ud g J k)) y*(orb g (ud g I j)*orb g (ud g J l)) z*(s*(1/‖y-z‖))=s*ee g (ud g I i) (ud g J k) (ud g I j) (ud g J l) := by
    have b (I h) (i : Fin 6) := (hd I h i i.2).1.trans_le hM
    --> b : ∀ I < uD g, ∀ (i : Fin 6), ud g I ↑i < 128
    rw [ee,x5e _ _ _ FG hn (1/·) (by simpa using (show Weight fun x : Space=>1/‖x-0‖ by fun_prop)) (uo g) (fun _ _ _ _=>cge ..) (fun _ _ _ _=>cgs ..) (b I hI i) (b J hJ k) (b I hI j) (b J hJ l)]
    --> ⊢ … = s * EI (fun x => 1 / x) (combine (un g) (fun i => bs (uo g + i)) (uU g) (ud g I ↑i)) (combine (un g) (fun i => bs (uo g + i)) (uU g) (ud g J ↑k)) (combine (un g) (fun i => bs (uo g + i)) (uU g) (ud g I ↑j)) (combine (un g) (fun i => bs (uo g + i)) (uU g) (ud g J ↑l))
    simp only [mul_left_comm _ s,integral_const_mul]; /-> ⊢ s * ∫ (a : Space) (a_1 : Space), … a * … a_1 * (1 / ‖a - a_1‖) = … -/ rfl
  have Y (i j) : ∑ p∈range (un g),∑ q∈range (un g), uU g i p*hco (ut g) s (uo g+p) (uo g+q)*uU g j q=form₁ (vn (ut g) s) (orb g i) (orb g j) := by
    simp only [hcoe]; /-> ⊢ ∑ x ∈ range (un g), ∑ x_1 ∈ range (un g), uU g i x * form₁ (vn (ut g) s) (bs (uo g + x)) (bs (uo g + x_1)) * uU g j x_1 = … -/ exact (E.one_combine (fun _ _=>bs_t _) i j).symm
  have o := elements_overlap.lowdin (fun _=>orbt ..) (fun _=>orbt ..) hs
  --> o : ∫ (x : Config 6), slater 3 (fun x => orb g (ud g I ↑x)) x * slater 3 (fun x => orb g (ud g J ↑x)) x = 1 * (Matrix.diagonal d).det + ∑ i, ∑ k, sameSpin 3 i k * 0 (orb g (ud g I ↑i)) (orb g (ud g J ↑k)) * cofactor (Matrix.diagonal d) i k + (∑ i, ∑ k, ∑ j, ∑ l, sameSpin 3 i k * sameSpin 3 j l * 0 (orb g (ud g I ↑i) * orb g (ud g J ↑k)) (orb g (ud g I ↑j) * orb g (ud g J ↑l)) * cofactor₂ (Matrix.diagonal d) i k j l) / 2
  simp only [Pi.zero_apply,mul_zero,zero_mul,sum_const_zero,zero_div,add_zero,one_mul] at o
  --> o : … = (Matrix.diagonal d).det
  have ss (i : Fin 6) : sameSpin 3 i i=1 := by simp [sameSpin]
  unfold dt; rw [o,E.lowdin (fun _=>orbt ..) (fun _=>orbt ..) hs,add_sub_right_comm,add_sub_right_comm,←sub_mul,el]
  simp only [X,Y]; congr 1; congr 1
  --> ⊢ (s * nrep (ut g) - uB * s ^ 2) * ↑(uP g I J 6 6) = (s * nrep (ut g) - uB * s ^ 2) * (Matrix.diagonal d).det
  · rw [P,Matrix.det_diagonal,PP]; /-> ⊢ ((s * nrep (ut g) - uB * s ^ 2) * ∏ m, if ↑m = 6 ∨ ↑m = 6 then 1 else d m) = (s * nrep (ut g) - uB * s ^ 2) * ∏ i, d i -/ congr 1
  --> ⊢ ∑ x ∈ range 6, form₁ (vn (ut g) s) (orb g (ud g I x)) (orb g (ud g J x)) * ↑(uP g I J x x) = ∑ i, ∑ k, sameSpin 3 i k * form₁ (vn (ut g) s) (orb g (ud g I ↑i)) (orb g (ud g J ↑k)) * cofactor (Matrix.diagonal d) i k
  · rw [sum_range]; /-> ⊢ ∑ i, form₁ (vn (ut g) s) (orb g (ud g I ↑i)) (orb g (ud g J ↑i)) * ↑(uP g I J ↑i ↑i) = … -/ simp [cof1,P,ss]
  --> ⊢ (∑ i ∈ range 6, ∑ j ∈ range 6, if j = i ∨ uP g I J i j = 0 then 0 else s * ↑(uP g I J i j) * (ee g (ud g I i) (ud g J i) (ud g I j) (ud g J j) - dl (i / 3) (j / 3) * ee g (ud g I i) (ud g J j) (ud g I j) (ud g J i))) / 2 = (∑ x, ∑ x_1, ∑ x_2, ∑ x_3, sameSpin 3 x x_1 * sameSpin 3 x_2 x_3 * (s * ee g (ud g I ↑x) (ud g J ↑x_1) (ud g I ↑x_2) (ud g J ↑x_3)) * cofactor₂ (Matrix.diagonal d) x x_1 x_2 x_3) / 2
  congr 1; rw [sum_range]; sc i hi; rw [sum_range,sum_comm]; sc j hj
  --> i : Fin 6;  hi : i ∈ univ;  j : Fin 6;  hj : j ∈ univ
  --> ⊢ (if ↑j = ↑i ∨ uP g I J ↑i ↑j = 0 then 0 else s * ↑(uP g I J ↑i ↑j) * (ee g (ud g I ↑i) (ud g J ↑i) (ud g I ↑j) (ud g J ↑j) - dl (↑i / 3) (↑j / 3) * ee g (ud g I ↑i) (ud g J ↑j) (ud g I ↑j) (ud g J ↑i))) = ∑ x, ∑ x_1, sameSpin 3 i x * sameSpin 3 j x_1 * (s * ee g (ud g I ↑i) (ud g J ↑x) (ud g I ↑j) (ud g J ↑x_1)) * cofactor₂ (Matrix.diagonal d) i x j x_1
  simp only [cof2,mul_sub,sum_sub_distrib,mul_ite,mul_one,mul_zero,sum_ite_eq',mem_univ,if_true,ss,←P]
  --> ⊢ (if ↑j = ↑i ∨ uP g I J ↑i ↑j = 0 then 0 else s * ↑(uP g I J ↑i ↑j) * … - s * ↑(uP g I J ↑i ↑j) * (dl (↑i / 3) (↑j / 3) * …)) = 1 * (s * ee g (ud g I ↑i) (ud g J ↑i) (ud g I ↑j) (ud g J ↑j)) * ↑(uP g I J ↑i ↑j) - sameSpin 3 i j * sameSpin 3 j i * (s * ee g (ud g I ↑i) (ud g J ↑j) (ud g I ↑j) (ud g J ↑i)) * ↑(uP g I J ↑i ↑j)
  have : sameSpin 3 i j*sameSpin 3 j i=dl (i/3) (j/3) := by unfold sameSpin dl; /-> ⊢ ((if ↑i < 3 ↔ ↑j < 3 then 1 else 0) * if ↑j < 3 ↔ ↑i < 3 then 1 else 0) = if ↑i / 3 = ↑j / 3 then 1 else 0 -/ split_ifs <;> first | omega | simp
  split_ifs with h
  --> h : ↑j = ↑i ∨ uP g I J ↑i ↑j = 0
  --> ⊢ 0 = 1 * (s * ee g (ud g I ↑i) (ud g J ↑i) (ud g I ↑j) (ud g J ↑j)) * ↑(uP g I J ↑i ↑j) - sameSpin 3 i j * sameSpin 3 j i * (s * ee g (ud g I ↑i) (ud g J ↑j) (ud g I ↑j) (ud g J ↑i)) * ↑(uP g I J ↑i ↑j)
  · rcases h with h|h <;> first | simp [Fin.ext h,ss] | simp [h]
  --> h : ¬(↑j = ↑i ∨ uP g I J ↑i ↑j = 0)
  --> ⊢ s * ↑(uP g I J ↑i ↑j) * ee g (ud g I ↑i) (ud g J ↑i) (ud g I ↑j) (ud g J ↑j) - s * ↑(uP g I J ↑i ↑j) * (dl (↑i / 3) (↑j / 3) * ee g (ud g I ↑i) (ud g J ↑j) (ud g I ↑j) (ud g J ↑i)) = 1 * (s * ee g (ud g I ↑i) (ud g J ↑i) (ud g I ↑j) (ud g J ↑j)) * ↑(uP g I J ↑i ↑j) - sameSpin 3 i j * sameSpin 3 j i * (s * ee g (ud g I ↑i) (ud g J ↑j) (ud g I ↑j) (ud g J ↑i)) * ↑(uP g I J ↑i ↑j)
  · rw [this]; /-> ⊢ … = … - dl (↑i / 3) (↑j / 3) * … * ↑(uP g I J ↑i ↑j) -/ ring
lemma upper (FG : G.Facts) (F : Up.Facts) {t} (ht : t∈Set.Icc (0.83:ℝ) 1.2) : curve t≤uB := by
  obtain ⟨g,hg,h1,h2⟩ := exists_mesh_cell ue F.1.1 ⟨F.1.2.1.trans ht.1,ht.2.trans F.1.2.2.1⟩
  --> g : ℕ;  hg : g < uG;  h1 : ue g ≤ t;  h2 : t ≤ ue (g + 1)
  have tp := (F.2.1 g hg).1
  --> tp : 0 < ut g
  have al (n) : g<n → uchk g≤uall n := by
    induction n with
    --> ⊢ g < 0 → uchk g ≤ uall 0
    | zero => simp
    | succ n ih =>
      --> ih : g < n → uchk g ≤ uall n  ⊢ g < n + 1 → uchk g ≤ uall (n + 1)
      intro h; rw [uall,if_neg (by omega)]
      --> h : g < n + 1  ⊢ uchk g ≤ max (uall (n + 1 - 1)) (uchk (n + 1 - 1))
      rcases Nat.lt_succ_iff_lt_or_eq.1 h with h|rfl
      --> h : g < n
      · exact le_max_of_le_left (ih h)
      --> ih : g < g → uchk g ≤ uall g;  h : g < g + 1  ⊢ uchk g ≤ max (uall (g + 1 - 1)) (uchk (g + 1 - 1))
      · exact le_max_right _ _
  have k := (al _ hg).trans_lt F.2.2.1
  --> k : uchk g < 0
  rw [uchke,max_lt_iff] at k
  --> k : enn g (ue g / ut g) < 0 ∧ enn g (ue (g + 1) / ut g) < 0
  obtain ⟨ψ,hψ⟩ : ∃ ψ, ψ=fun x=>∑ I∈range (uD g), uc g I*dt g I x := ⟨_,rfl⟩
  have T : Trial ψ := by rw [hψ]; /-> ⊢ Trial fun x => ∑ I ∈ range (uD g), uc g I * dt g I x -/ fun_prop
  have Pa : Pauli 3 ψ := fun i j a b x=>by simp [hψ,dt,pauli_slater _ i j a b]
  have e (s) : enn g s=(SS (ut g) s).energy ψ-uB*s^2*∫ x, ψ x^2 := by
    rw [enn,quad_congr fun I hI J hJ=>ele FG F hg hI hJ s,quad_sub,quad_mul,←form_self]
    --> ⊢ quad (uD g) (fun I J => form (SS (ut g) s) (dt g I) (dt g J)) (uc g) - uB * s ^ 2 * quad (uD g) (fun I J => ∫ (x : Config 6), dt g I x * dt g J x) (uc g) = form (SS (ut g) s) ψ ψ - …
    simp only [hψ,sq]
    --> ⊢ … - uB * (s * s) * … = (form (SS (ut g) s) (fun x => ∑ I ∈ range (uD g), uc g I * dt g I x) fun x => ∑ I ∈ range (uD g), uc g I * dt g I x) - uB * (s * s) * ∫ (x : Config 6), (∑ I ∈ range (uD g), uc g I * dt g I x) * ∑ I ∈ range (uD g), uc g I * dt g I x
    rw [form_sum_sum (SSr _ _).weight _ _ _ _ (fun _ _=>dtt ..) (fun _ _=>dtt ..),integral_sum_mul_sum _ _ _ _ (fun _ _ _ _=>by fun_prop)]; /-> ⊢ … = ∑ i ∈ range (uD g), ∑ j ∈ range (uD g), uc g i * form (SS (ut g) s) (dt g i) (dt g j) * uc g j - uB * (s * s) * ∑ i ∈ range (uD g), ∑ j ∈ range (uD g), (uc g i * ∫ (x : Config 6), dt g i x * dt g j x) * uc g j -/ rfl
  obtain ⟨A,B,hA⟩ : ∃ A B, ∀ s, (SS (ut g) s).energy ψ=A+s*B := ⟨∑ i, (∫ x, gradSqOf i ψ x)/(2*1),∫ x, (molecule 6 3 (dilated (ut g) nuclei)).potential x*ψ x^2,fun s=>by
    --> s : ℝ
    --> ⊢ (SS (ut g) s).energy ψ = ∑ i, (∫ (x : Config 6), gradSqOf i ψ x) / (2 * 1) + s * ∫ (x : Fin 6 → Space), (molecule 6 3 (dilated (ut g) nuclei)).potential x * ψ x ^ 2
    rw [energy_eq (SSr _ _).weight T]; /-> ⊢ ∑ i, (∫ (x : Config 6), gradSqOf i ψ x) / (2 * (SS (ut g) s).mass i) + ∫ (x : Fin 6 → Space), (SS (ut g) s).potential x * ψ x ^ 2 = … -/ simp only [SS,mul_assoc,integral_const_mul]⟩
  have sp : 0<t/ut g := div_pos (by linarith [ht.1]) tp
  have a := div_le_div_of_nonneg_right h1 tp.le
  --> a : ue g / ut g ≤ t / ut g
  have b := div_le_div_of_nonneg_right h2 tp.le
  --> b : t / ut g ≤ ue (g + 1) / ut g
  have n : uB*∫ x, ψ x^2≤0 := mul_nonpos_of_nonpos_of_nonneg F.1.2.2.2 (by positivity)
  have cv : ConvexOn ℝ Set.univ (enn g) := ⟨convex_univ,fun x _ y _ u v hu hv h=>by
    --> x : ℝ;  x✝¹ : x ∈ Set.univ;  y : ℝ;  x✝ : y ∈ Set.univ;  u v : ℝ;  hu : 0 ≤ u;  hv : 0 ≤ v
    --> h : u + v = 1  ⊢ enn g (u • x + v • y) ≤ u • enn g x + v • enn g y
    obtain rfl : v=1-u := by linarith
    --> ⊢ enn g (u • x + (1 - u) • y) ≤ u • enn g x + (1 - u) • enn g y
    simp only [e,hA,smul_eq_mul]
    --> ⊢ A + (u * x + (1 - u) * y) * B - uB * (u * x + (1 - u) * y) ^ 2 * ∫ (x : Config 6), ψ x ^ 2 ≤ u * (A + x * B - uB * x ^ 2 * ∫ (x : Config 6), ψ x ^ 2) + (1 - u) * (A + y * B - uB * y ^ 2 * ∫ (x : Config 6), ψ x ^ 2)
    have := mul_nonpos_of_nonpos_of_nonneg n (mul_nonneg (mul_nonneg hu hv) (sq_nonneg (x-y))); /-> this : (uB * ∫ (x : Config 6), ψ x ^ 2) * (u * (1 - u) * (x - y) ^ 2) ≤ 0 -/ linarith⟩
  have z := (cv.le_max_of_mem_Icc trivial trivial ⟨a,b⟩).trans_lt (max_lt k.1 k.2)
  --> z : enn g (t / ut g) < 0
  rw [e,sub_neg] at z
  --> z : (SS (ut g) (t / ut g)).energy ψ < uB * (t / ut g) ^ 2 * ∫ (x : Config 6), ψ x ^ 2
  have := (SSr _ _).groundEnergy_lt ((smoothable_pauli 3).admits T Pa) z
  --> this : (SS (ut g) (t / ut g)).groundEnergy < uB * (t / ut g) ^ 2
  rw [SSc sp,div_mul_cancel₀ _ tp.ne',mul_comm] at this
  --> this : curve t * (t / ut g) ^ 2 < uB * (t / ut g) ^ 2
  exact le_of_mul_le_mul_right this.le (by positivity)
end W
end
end

-- Module Main
def Main.Facts : Prop :=
  (((-(17.98492 : ℝ)) ≤ (Numerics.«lowE»)) ∧ ((Numerics.«uB») < (-(17.81507 : ℝ)))) ∧
  True
theorem Facts.G (h : _root_.Facts) : G.Facts :=
  ⟨h.1, trivial⟩
theorem Facts.One (h : _root_.Facts) : One.Facts :=
  ⟨h.2.1, h.2.2.1, h.2.2.2.1, h.2.2.2.2.1, trivial⟩
theorem Facts.Pw (h : _root_.Facts) : Pw.Facts :=
  ⟨h.2.2.2.2.2.1, h.2.2.2.2.2.2.1, h.2.2.2.2.2.2.2.1, h.2.2.2.2.2.2.2.2.1, h.2.2.2.2.2.2.2.2.2.1, trivial⟩
theorem Facts.Sd (h : _root_.Facts) : Sd.Facts :=
  ⟨h.2.2.2.2.2.2.2.2.2.2.1, trivial⟩
theorem Facts.Bz (h : _root_.Facts) : Bz.Facts :=
  ⟨h.2.2.2.2.2.2.2.2.2.2.2.1, h.2.2.2.2.2.2.2.2.2.2.2.2.1, h.2.2.2.2.2.2.2.2.2.2.2.2.2.1, h.2.2.2.2.2.2.2.2.2.2.2.2.2.2.1, trivial⟩
theorem Facts.Lo (h : _root_.Facts) : Lo.Facts :=
  ⟨h.2.2.2.2.2.2.2.2.2.2.2.2.2.2.2.1, h.2.2.2.2.2.2.2.2.2.2.2.2.2.2.2.2.1, trivial⟩
theorem Facts.Up (h : _root_.Facts) : Up.Facts := …  -- left out, as it's much like another proof
theorem Facts.Main (h : _root_.Facts) : Main.Facts :=
  ⟨h.2.2.2.2.2.2.2.2.2.2.2.2.2.2.2.2.2.2.2.2.1, trivial⟩
section
theorem main : Facts → Claim (-17.98492) ∧ ¬Claim (-17.81507) := by
  intro h
  --> h : Facts
  have u : Numerics.uB ∈ upperBounds (curve '' Set.Icc 0.83 1.2) := by
    rintro _ ⟨t,ht,rfl⟩; /-> t : ℝ;  ht : t ∈ Set.Icc 0.83 1.2  ⊢ curve t ≤ Numerics.uB -/ exact W.upper h.G h.Up ht
  have m : curve 0.83 ∈ curve '' Set.Icc 0.83 1.2 := ⟨_,⟨le_rfl,by norm_num⟩,rfl⟩
  exact ⟨(h.Main.1.1.trans (W.lower h.G h.One h.Pw h.Sd h.Bz h.Lo)).trans (le_csSup ⟨_,u⟩ m),
    not_le.2 ((csSup_le ⟨_,m⟩ u).trans_lt h.Main.1.2)⟩
end
```
